# Energy of the cluster C₂H₂Li₂ with every distance scaled by about 0.85: bounds proved in Lean

## Problem

I want rigorous lower and upper bounds on the ground-state energy of the cluster C₂H₂Li₂ with every distance scaled by about 0.85, in hartree. It has 20 electrons, whose total spin is free. The Hamiltonian is the nonrelativistic Coulomb one, with fixed point nuclei, and the energy includes their repulsion. The Lean file below gives their positions in bohr.

## Result

The exact value is between -107.986 and -91.4127. The bounds differ by 15% of the size of the lower one.

## The claim in Lean 4

```lean
import Mathlib

open MeasureTheory

abbrev Space := EuclideanSpace ℝ (Fin 3)

/-- `N` quantum particles: their masses, their potential energy, and a condition on their wave function. -/
structure Particles (N : ℕ) where
  mass : Fin N → ℝ
  potential : (Fin N → Space) → ℝ
  Allowed : ((Fin N → Space) → ℝ) → Prop

def Particles.IsState {N : ℕ} (S : Particles N) (ψ : (Fin N → Space) → ℝ) : Prop :=
  ContDiff ℝ (⊤ : ℕ∞) ψ ∧ HasCompactSupport ψ ∧ S.Allowed ψ ∧ ∫ x, ψ x ^ 2 = 1

noncomputable def kinetic {N : ℕ} (mass : Fin N → ℝ) (ψ : (Fin N → Space) → ℝ)
    (x : Fin N → Space) : ℝ :=
  ∑ i, ∑ k, fderiv ℝ ψ x (Pi.single i (EuclideanSpace.single k 1)) ^ 2 / (2 * mass i)

noncomputable def Particles.energy {N : ℕ} (S : Particles N) (ψ : (Fin N → Space) → ℝ) : ℝ :=
  ∫ x, (kinetic S.mass ψ x + S.potential x * ψ x ^ 2)

noncomputable def Particles.groundEnergy {N : ℕ} (S : Particles N) : ℝ :=
  sInf (S.energy '' {ψ | S.IsState ψ})

/-- The Pauli principle for electrons, of which the first `up` have spin up and the rest spin down. -/
def Pauli {N : ℕ} (up : ℕ) (ψ : (Fin N → Space) → ℝ) : Prop :=
  ∀ i j : Fin N, i ≠ j → (i.val < up ↔ j.val < up) → ∀ x, ψ (x ∘ Equiv.swap i j) = -ψ x

/-- The Coulomb energy of electrons at `x`, among nuclei given as (charge, position). -/
noncomputable def coulomb {N : ℕ} (nuclei : List (ℝ × Space)) (x : Fin N → Space) : ℝ :=
  ∑ i, ((∑ j ∈ Finset.Iio i, 1 / ‖x i - x j‖) - (nuclei.map fun n => n.1 / ‖x i - n.2‖).sum)

/-- The Coulomb repulsion of the nuclei, with each pair counted once. -/
noncomputable def nuclearRepulsion : List (ℝ × Space) → ℝ
  | [] => 0
  | n :: rest => (rest.map fun m => n.1 * m.1 / ‖n.2 - m.2‖).sum + nuclearRepulsion rest

/-- `N` electrons, `up` of them with spin up, among fixed nuclei. -/
noncomputable def molecule (N up : ℕ) (nuclei : List (ℝ × Space)) : Particles N where
  mass _ := 1
  potential x := coulomb nuclei x + nuclearRepulsion nuclei
  Allowed := Pauli up

/-- The same particles, with a further condition on their wave function. -/
def Particles.restrict {N : ℕ} (S : Particles N) (P : ((Fin N → Space) → ℝ) → Prop) : Particles N :=
  { S with Allowed := fun ψ => S.Allowed ψ ∧ P ψ }

/-- The same particles, with `V` added to their potential energy. -/
def Particles.perturb {N : ℕ} (S : Particles N) (V : (Fin N → Space) → ℝ) : Particles N :=
  { S with potential := fun x => S.potential x + V x }

/-- The energy levels, by the min-max principle. They are counted from 0, with multiplicity. -/
noncomputable def Particles.level {N : ℕ} (S : Particles N) (k : ℕ) : ℝ :=
  sInf {E | ∃ ψ : Fin (k + 1) → (Fin N → Space) → ℝ, ∀ c : Fin (k + 1) → ℝ, ∑ a, c a ^ 2 = 1 →
    S.IsState (∑ a, c a • ψ a) ∧ S.energy (∑ a, c a • ψ a) ≤ E}

noncomputable def mean {N : ℕ} (f ψ : (Fin N → Space) → ℝ) : ℝ :=
  ∫ x, f x * ψ x ^ 2

/-- The value of `A` in the ground state, or its least value if there are several: the lower limit of
`A ψ` as the energy of `ψ` tends to the lowest. -/
noncomputable def Particles.groundValue {N : ℕ} (S : Particles N) (A : ((Fin N → Space) → ℝ) → ℝ) : ℝ :=
  sSup {a | ∃ ε > 0, ∀ ψ, S.IsState ψ → S.energy ψ ≤ S.groundEnergy + ε → a ≤ A ψ}

noncomputable def nuclei : List (ℝ × Space) :=
  [(6, !₂[0.007, -0.493, -0.407]), (6, !₂[-0.005, -0.634, 1.736]), (3, !₂[-0.012, 0.192, -3.472]),
   (3, !₂[0.008, 2.461, 0.321]), (1, !₂[-0.017, 0.877, 2.744]), (1, !₂[0.016, -2.076, -1.259])]

noncomputable def quantity : ℝ :=
  (molecule 20 10 nuclei).groundEnergy

def Claim (bound : ℝ) : Prop :=
  bound ≤ quantity
```

## Numerical facts

These assertions were checked in ball arithmetic. The proof assumes them, as the proposition `Facts` about exact real numbers, with their definitions in the namespace `Numerics`. A body of `...` stands for an array in the certificate.

```python
bits=90
def sz(i:Nat)->Nat: ...
def ch(i:Nat)->Nat: ...
def ax(i:Nat)->Nat: ...
def ty(i:Nat)->Nat: ...
def gd(i:Nat,j:Nat,k:Nat)->Real: ...
def cs(i:Nat)->Real: ...
def XX(i:Nat,j:Nat)->Real: ...
def YY(i:Nat,j:Nat)->Real: ...
def UU(i:Nat,j:Nat)->Real: ...
def CC(i:Nat,j:Nat)->Real: ...
def bl(i:Nat,j:Nat)->Real: ...
def bh(i:Nat,j:Nat)->Real: ...
def gc(s:Nat,i:Nat)->Real:
    return gd(s,i,0)
@table(74,sz(17))
def ga(s:Nat,i:Nat)->Real:
    return exp(gd(s,i,1))
@table(74,sz(17),3)
def gx(s:Nat,i:Nat,k:Nat)->Real:
    return gd(s,i,2+k)/1000
def vo(a:Real)->Real:
    t=pi/a
    return t*sqrt(t)
def mc(c_:Real,a_:Real,d_:Real,b_:Real,r_:Real)->Real:
    return c_*d_*exp(-(a_*b_/(a_+b_))*r_)
def wt(i:Nat,j:Nat)->Real:
    return 1 if i==j else 2
def off(k:Nat)->Nat:
    return sum(sz(1+j) for j in range(k))
assert sz(0)==off(15)
assert all(gd(0,off(k)+i,j)==gd(1+k,i,j) for k in range(15) for i in range(sz(1+k)) for j in range(5))
def nu(a:Nat,k:Nat)->Real:
    return ((7 if k==0 else -493 if k==1 else -407) if a==0 else (-5 if k==0 else -634 if k==1 else 1736) if a==1 else (-12 if k==0 else 192 if k==1 else -3472) if a==2 else (8 if k==0 else 2461 if k==1 else 321) if a==3 else (-17 if k==0 else 877 if k==1 else 2744) if a==4 else (16 if k==0 else -2076 if k==1 else -1259))
def ZZ(a:Nat)->Real:
    return 6 if a<2 else 3 if a<4 else 1
assert all(gd(10+a,i,2+j)==nu(a,j) for k in range(4) for a in range(6) for i in range(sz(10+a)) for j in range(3))
assert all(gd(20+6*k+a,i,2+j)==nu(a,j) for k in range(4) for a in range(6) for i in range(sz(20+6*k+a)) for j in range(3))
assert all(gd(50+6*k+a,i,2+j)==nu(a,j) for k in range(4) for a in range(6) for i in range(sz(50+6*k+a)) for j in range(3))
def tt(i:Nat)->Real:
    return real(i)/sz(74)*2.55-1.4
@table(sz(74)+1)
def rr(i:Nat)->Real:
    return exp(3*tt(i)+4.5*tt(i)**3)
def lo(c_:Real,a_:Real,i:Nat)->Real:
    return (c_*exp(-a_*rr(i)**2) if i<sz(74) else 0)
def up(c_:Real,a_:Real,i:Nat)->Real:
    return (c_ if i==0 else c_*exp(-a_*rr(i-1)**2))
def lw(c_:Real,a_:Real,i:Nat)->Real:
    return lo(max(c_,0),a_,i)+up(min(c_,0),a_,i)
def ih(i:Nat)->Real:
    return 1/rr(i) if i<sz(74) else 0
def cl(e_:Real,z_:Real,i:Nat)->Real:
    return 0 if i==0 else e_*ih(i)**2-z_/rr(i-1)
def lS(s:Nat,t_:Real,i:Nat)->Real:
    return sum(lw(t_*gc(s,j),ga(s,j),i) for j in range(sz(s)))
def lP(s:Nat,u:Nat,t_:Real,i:Nat)->Real:
    return sum(sum(lw(t_*gc(s,j)*gc(u,l),ga(s,j)+ga(u,l),i) for l in range(sz(u))) for j in range(sz(s)))
assert 0<sz(74)
assert rr(0)<=0.0000003
assert all(cs(a)<=cl(0.00005,ZZ(a),i)+lS(10+a,-1,i)+sum(lP(20+6*k+a,50+6*k+a,1,i)+lP(20+6*k+a,20+6*k+a,-gc(19,9+k)/2,i) for k in range(4)) for i in range(sz(74)+1) for a in range(6))
assert all(0<=ih(i)+lS(19,-1,i)+cs(10) for i in range(sz(74)+1))
assert all(cs(6)<=ih(i)+lS(44,-1,i) for i in range(sz(74)+1))
assert all(cs(7)<=cl(0.000001,1,i)+lS(45,-1,i) for i in range(sz(74)+1))
assert sz(19)==13
assert all(0<gc(19,k) for k in range(13))
assert all(0<gc(17,k) for k in range(sz(16)))
assert sz(16)<=sz(17)
assert 0<cs(9)
def kc(t:Nat)->Real:
    return 1 if t<5 else cs(8)
def tg(a_:Real,m_:Real,s_:Real)->Real:
    return exp(-a_*m_)*(1-a_*(s_-m_))
def sq(x_:Real)->Real:
    return x_*x_
def cn(t:Nat)->Nat:
    return 54 if t<4 else sz(16) if t==4 else sz(0)+sz(16)
@table(6,sz(0)+sz(16))
def fc(t:Nat,i:Nat)->Real:
    return ((-1)*mc(gc(20+6*t+i//9,i%9//3),ga(20+6*t+i//9,i%9//3),gc(20+6*t+i//9,i%9%3),ga(20+6*t+i//9,i%9%3),sum((gx(20+6*t+i//9,i%9//3,z)-gx(20+6*t+i//9,i%9%3,z))**2 for z in range(3))) if i<54 else gc(0,0)) if t<4 else (-1)*gc(17,i) if t==4 else gc(0,i) if i<sz(0) else (0.4988*2*ga(17,i-sz(0)))*gc(17,i-sz(0))
@table(6,sz(0)+sz(16))
def fa(t:Nat,i:Nat)->Real:
    return ((ga(20+6*t+i//9,i%9//3)+ga(20+6*t+i//9,i%9%3)) if i<54 else ga(0,0)) if t<4 else ga(17,i) if t==4 else ga(0,i) if i<sz(0) else ga(17,i-sz(0))
@table(6,sz(0)+sz(16),3)
def fx(t:Nat,i:Nat,z:Nat)->Real:
    return (((ga(20+6*t+i//9,i%9//3)*gx(20+6*t+i//9,i%9//3,z)+ga(20+6*t+i//9,i%9%3)*gx(20+6*t+i//9,i%9%3,z))/(ga(20+6*t+i//9,i%9//3)+ga(20+6*t+i//9,i%9%3))) if i<54 else gx(0,0,z)) if t<4 else gx(17,i,z) if t==4 else gx(0,i,z) if i<sz(0) else gx(17,i-sz(0),z)
assert all(sz(20+6*k+a)==3 for k in range(4) for a in range(6))
def dl(n:Nat,t:Nat,i:Nat)->Real:
    return sum(max(0,max(bl(n,k)-fx(t,i,k),fx(t,i,k)-bh(n,k)))**2 for k in range(3))
def dh(n:Nat,t:Nat,i:Nat)->Real:
    return sum(max(bh(n,k)-fx(t,i,k),fx(t,i,k)-bl(n,k))**2 for k in range(3))
def dm(n:Nat,t:Nat,i:Nat)->Real:
    return sum(((bl(n,k)+bh(n,k))/2-fx(t,i,k))**2 for k in range(3))
def cho(a_:Real,w_:Real)->Real:
    return (exp(-a_*w_)-1)/w_
def qm(b_:Real,g_:Real,h_:Real)->Real:
    return min(b_,0)*h_**2-abs(g_)*h_
def leaf(n:Nat,t:Nat)->Real:
    @table(cn(t))
    def p(i:Nat)->Real:
        return dm(n,t,i) if 0<=fc(t,i) else dl(n,t,i)
    @table(cn(t))
    def v(i:Nat)->Real:
        return fc(t,i)*exp(-fa(t,i)*p(i))
    @table(cn(t))
    def b(i:Nat)->Real:
        return v(i)*(-fa(t,i) if 0<=fc(t,i) else cho(fa(t,i),max(dh(n,t,i)-p(i),1e-30)))
    return kc(t)+sum(v(i)+b(i)*(dm(n,t,i)-p(i)) for i in range(cn(t)))+sum(qm(sum(b(i) for i in range(cn(t))),2*sum(b(i)*((bl(n,k)+bh(n,k))/2-fx(t,i,k)) for i in range(cn(t))),(bh(n,k)-bl(n,k))/2) for k in range(3))
assert all((ch(n)==0 and 0<=leaf(n,ty(n))) or (n<ch(n) and ch(n)+1<sz(75) and ty(ch(n))==ty(n) and ty(ch(n)+1)==ty(n) and bl(ch(n)+1,ax(n))<=bh(ch(n),ax(n)) and all(bl(ch(n),k)<=bl(n,k) and bh(n,k)<=bh(ch(n)+1,k) and (k==ax(n) or (bh(n,k)<=bh(ch(n),k) and bl(ch(n)+1,k)<=bl(n,k))) for k in range(3))) for n in range(sz(75)))
assert all(t<sz(75) and ty(t)==t and all(bl(t,k)+10000<=fx(t,i,k) and fx(t,i,k)+10000<=bh(t,k) for i in range(cn(t)) for k in range(3)) and 0<=kc(t)+sum(min(fc(t,i),0)*exp(-fa(t,i)*100000000) for i in range(cn(t))) for t in range(6))
def se(a_:Real,b_:Real)->Real:
    return 2*a_*b_/(2*a_-b_)
def RN(s:Nat,a_:Real)->Real:
    return vo(2*a_+2*a_)*sum(sum((mc((gc(s,i)/vo(2*a_+se(a_,ga(s,i)))),se(a_,ga(s,i)),(gc(s,j)/vo(2*a_+se(a_,ga(s,j)))),se(a_,ga(s,j)),sum((gx(s,i,z)-gx(s,j,z))**2 for z in range(3)))*vo((se(a_,ga(s,i))+se(a_,ga(s,j))))) for j in range(sz(s))) for i in range(sz(s)))
assert all(ga(1+k,i)<2*ga(19,k) for k in range(9) for i in range(sz(1+k)))
assert all(ga(50+6*k+a,i)<2*ga(19,9+k) for k in range(4) for a in range(6) for i in range(sz(50+6*k+a)))
@table(sz(0),sz(0))
def pc0(i:Nat,j:Nat)->Real:
    return mc(gc(0,i),ga(0,i),gc(0,j),ga(0,j),sum((gx(0,i,z)-gx(0,j,z))**2 for z in range(3)))
@table(sz(0),sz(0))
def pa0(i:Nat,j:Nat)->Real:
    return (ga(0,i)+ga(0,j))
@table(sz(0),sz(0),3)
def px0(i:Nat,j:Nat,z:Nat)->Real:
    return ((ga(0,i)*gx(0,i,z)+ga(0,j)*gx(0,j,z))/(ga(0,i)+ga(0,j)))
@table(sz(17),sz(17))
def pc17(i:Nat,j:Nat)->Real:
    return mc(gc(17,i),ga(17,i),gc(17,j),ga(17,j),sum((gx(17,i,z)-gx(17,j,z))**2 for z in range(3)))
@table(sz(17),sz(17))
def pa17(i:Nat,j:Nat)->Real:
    return (ga(17,i)+ga(17,j))
@table(sz(17),sz(17),3)
def px17(i:Nat,j:Nat,z:Nat)->Real:
    return ((ga(17,i)*gx(17,i,z)+ga(17,j)*gx(17,j,z))/(ga(17,i)+ga(17,j)))
@table(sz(18),sz(18))
def pc18(i:Nat,j:Nat)->Real:
    return mc(gc(18,i),ga(18,i),gc(18,j),ga(18,j),sum((gx(18,i,z)-gx(18,j,z))**2 for z in range(3)))
@table(sz(18),sz(18))
def pa18(i:Nat,j:Nat)->Real:
    return (ga(18,i)+ga(18,j))
@table(sz(18),sz(18),3)
def px18(i:Nat,j:Nat,z:Nat)->Real:
    return ((ga(18,i)*gx(18,i,z)+ga(18,j)*gx(18,j,z))/(ga(18,i)+ga(18,j)))
@table(sz(17),sz(17))
def H0(i:Nat,j:Nat)->Real:
    return (pc17(i,j)*vo(pa17(i,j)))
@table(sz(17),sz(17))
def H1(i:Nat,j:Nat)->Real:
    return (0.4988*(6*ga(17,j)-4*ga(17,j)**2*(3/(2*pa17(i,j))+sum((px17(i,j,z)-gx(17,j,z))**2 for z in range(3))))+cs(8))*H0(i,j)+sum((mc(pc17(i,j),pa17(i,j),gc(0,k),ga(0,k),sum((px17(i,j,z)-gx(0,k,z))**2 for z in range(3)))*vo((pa17(i,j)+ga(0,k)))) for k in range(sz(0)))
@table(sz(0),sz(0))
def qi(k:Nat,l:Nat)->Real:
    return 1/pa0(k,l)
@table(sz(0),sz(0))
def qc(k:Nat,l:Nat)->Real:
    return wt(k,l)*(pc0(k,l)*vo(pa0(k,l)))
def ft(s_:Real,d_:Real)->Real:
    return exp(-d_/s_)/(s_*sqrt(s_))
def fs(a_:Real,x_:Real,y_:Real,z_:Real)->Real:
    return sum(sum(qc(k,l)*ft(a_+qi(k,l),sq(x_-px0(k,l,0))+sq(y_-px0(k,l,1))+sq(z_-px0(k,l,2))) for l in range(k+1)) for k in range(sz(0)))
@table(sz(17),sz(17))
def H2(i:Nat,j:Nat)->Real:
    return ((0.4988*(6*ga(17,i)-4*ga(17,i)**2*(3/(2*pa17(i,j))+sum((px17(i,j,z)-gx(17,i,z))**2 for z in range(3))))+cs(8))*(0.4988*(6*ga(17,j)-4*ga(17,j)**2*(3/(2*pa17(i,j))+sum((px17(i,j,z)-gx(17,j,z))**2 for z in range(3))))+cs(8))+(0.4988*4*ga(17,i)*ga(17,j))**2*(3/(2*pa17(i,j)**2)+(sum((px17(i,j,z)-gx(17,i,z))**2 for z in range(3))+sum((px17(i,j,z)-gx(17,j,z))**2 for z in range(3))-sum((gx(17,i,z)-gx(17,j,z))**2 for z in range(3)))/pa17(i,j)))*H0(i,j)+sum(((0.4988*(6*ga(17,i)-4*ga(17,i)**2*(3/(2*(pa17(i,j)+ga(0,k)))+sum((((pa17(i,j)*px17(i,j,z)+ga(0,k)*gx(0,k,z))/(pa17(i,j)+ga(0,k)))-gx(17,i,z))**2 for z in range(3))))+cs(8))+(0.4988*(6*ga(17,j)-4*ga(17,j)**2*(3/(2*(pa17(i,j)+ga(0,k)))+sum((((pa17(i,j)*px17(i,j,z)+ga(0,k)*gx(0,k,z))/(pa17(i,j)+ga(0,k)))-gx(17,j,z))**2 for z in range(3))))+cs(8)))*(mc(pc17(i,j),pa17(i,j),gc(0,k),ga(0,k),sum((px17(i,j,z)-gx(0,k,z))**2 for z in range(3)))*vo((pa17(i,j)+ga(0,k)))) for k in range(sz(0)))+pc17(i,j)/(pa17(i,j)*sqrt(pa17(i,j)))*fs(1/pa17(i,j),px17(i,j,0),px17(i,j,1),px17(i,j,2)) if j<=i else 0
@table(sz(17)+sz(17),sz(17)+sz(17))
def GG(i:Nat,j:Nat)->Real:
    return (H0(i,j) if j<sz(17) else H1(i,j-sz(17))) if i<sz(17) else H1(j,i-sz(17)) if j<sz(17) else H2(i-sz(17),j-sz(17)) if j<=i else H2(j-sz(17),i-sz(17))
def VV(j:Nat,i:Nat)->Real:
    return (1 if i==j else 0) if j<sz(16) else UU(j,i)
def X0(j:Nat,i:Nat)->Real:
    return XX(j,i) if i<sz(17) else 0
def X1(j:Nat,i:Nat)->Real:
    return 0 if i<sz(17) else XX(j,i-sz(17))
@table(sz(16)+10,sz(17)+sz(17))
def RR(j:Nat,i:Nat)->Real:
    return X1(j,i)-sum(YY(j,l)*VV(l,i) for l in range(sz(16)+10))
@table(sz(16)+10,sz(17)+sz(17))
def GX0(j:Nat,i:Nat)->Real:
    return sum(X0(j,l)*GG(l,i) for l in range(sz(17)+sz(17)))
@table(sz(16)+10,sz(17)+sz(17))
def GRR(j:Nat,i:Nat)->Real:
    return sum(RR(j,l)*GG(l,i) for l in range(sz(17)+sz(17)))
def GVV(j:Nat,i:Nat)->Real:
    return sum(VV(j,l)*GG(l,i) for l in range(sz(17)+sz(17)))
@table(sz(16))
def dp(i:Nat)->Real:
    return 0.4988*2*ga(17,i)/(gc(17,i)*vo(ga(17,i)))
def WW(j:Nat,i:Nat)->Real:
    return (1 if j==i else 0)-GX0(j,i)
@table(sz(16)+10,sz(16)+10)
def MM(j:Nat,l:Nat)->Real:
    return sum(X1(l,i)*GX0(j,i) for i in range(sz(17)+sz(17)))+sum(dp(i)*(WW(j,i)*WW(l,i)) for i in range(sz(16)))-2*YY(j,l)+sum(RR(l,i)*GRR(j,i) for i in range(sz(17)+sz(17)))/cs(9)
assert psd(sz(16)+10,lambda j,l:((0 if j<sz(16) else 1) if j==l else 0)-MM(j,l))
EN=sum(sum(ZZ(a)*ZZ(b)/sqrt(sum((nu(b,k)/1000-nu(a,k)/1000)**2 for k in range(3))) for b in range(a)) for a in range(6))
EK=sum(10*gc(19,k)+RN(1+k,ga(19,k))/(2*gc(19,k)) for k in range(9))+sum(sum(RN(50+6*k+a,ga(19,9+k))/(2*gc(19,9+k)) for a in range(6)) for k in range(4))+190*cs(10)-20*sum(cs(a) for a in range(6))
LB=EN-EK-20*(cs(8)+cs(9))-2*sum(sum(VV(sz(16)+j,i)*GVV(sz(16)+j,i) for i in range(sz(17)+sz(17))) for j in range(10))
@table(10,10)
def SO(a:Nat,b:Nat)->Real:
    return sum(sum(CC(a,i)*CC(b,j)*(pc18(i,j)*vo(pa18(i,j))) for j in range(sz(18))) for i in range(sz(18)))
@table(10,10)
def OO(a:Nat,p:Nat)->Real:
    return (1 if p==a else 0)-sum(sum(sum((1 if i==a else 0)*OO(b,j)*SO(i,j) for j in range(10)) for i in range(10))/sum(sum(OO(b,i)*OO(b,j)*SO(i,j) for j in range(10)) for i in range(10))*OO(b,p) for b in range(a))
@table(10)
def NO(b:Nat)->Real:
    return sum(sum(OO(b,i)*OO(b,j)*SO(i,j) for j in range(10)) for i in range(10))
assert all(0<NO(b) for b in range(10))
@table(10,sz(18))
def CO(a:Nat,p:Nat)->Real:
    return sum(OO(a,b)*CC(b,p) for b in range(10))/sqrt(NO(a))
@table(sz(18),sz(18))
def DD(i:Nat,j:Nat)->Real:
    return sum(CO(a,i)*CO(a,j) for a in range(10))
TK=sum(sum(DD(i,j)*((6*ga(18,j)-4*ga(18,j)**2*(3/(2*pa18(i,j))+sum((px18(i,j,z)-gx(18,j,z))**2 for z in range(3))))*(pc18(i,j)*vo(pa18(i,j)))) for j in range(sz(18))) for i in range(sz(18)))
TV=sum(sum(DD(i,j)*sum(ZZ(a)*sum((mc(pc18(i,j),pa18(i,j),gc(44,k),ga(44,k),sum((px18(i,j,z)-nu(a,z)/1000)**2 for z in range(3)))*vo((pa18(i,j)+ga(44,k)))) for k in range(sz(44))) for a in range(6)) for j in range(sz(18))) for i in range(sz(18)))
def e1(c:Real,a:Real,u:Real,v:Real,w:Real)->Real:
    t=u+a*v
    return c*exp(a*w/t)/(t*sqrt(t))
def e2(u_:Real,v_:Real,w_:Real)->Real:
    return sum(e1(gc(45,k),ga(45,k),u_,v_,w_) for k in range(sz(45)))
def er(i:Nat,j:Nat,k:Nat,l:Nat)->Real:
    return pi**3*pc18(i,j)*pc18(k,l)*e2(pa18(i,j)*pa18(k,l),pa18(i,j)+pa18(k,l),-(pa18(i,j)*pa18(k,l))*sum((px18(i,j,z)-px18(k,l,z))**2 for z in range(3)))
def ef(i:Nat,j:Nat,k:Nat,l:Nat)->Real:
    return (4*DD(i,j)*DD(k,l)-DD(i,l)*DD(j,k)-DD(i,k)*DD(j,l))*er(i,j,k,l)
TE=sum(sum(wt(i,k)*sum(sum(wt(i,j)*(wt(k,l)*ef(i,j,k,l)) for l in range(k+1)) for j in range(i+1)) for k in range(i+1)) for i in range(sz(18)))
UB=EN-400*cs(6)-190*cs(7)+0.50008*(2*TK)-2*TV-TE/2
assert -107.986<=show(LB)
assert show(UB)< -91.4127
```

The certificate's arrays, by value or by size: sz: 76; gd: 74 × 760 × 5; cs: 11; XX: 226 × 760; YY: 226 × 226; UU: 226 × 1520; CC: 10 × 92; bl: 1439850 × 3; bh: 1439850 × 3; ty: 1439850; ax: 1439850; ch: 1439850.

The calls to `show` printed:

```text
[-107.9830040479355555479581 +/- 1.50e-19]
[-91.41270564218256776593290 +/- 4.66e-14]
```

## Proof

Comments that start with `-->` or `/->` are Lean's own output: what is new in the first goal and its hypotheses before the next tactic, apart from very long entries. In them, … is a subterm that hasn't changed since that goal or hypothesis was last shown.

```lean
noncomputable section
open Finset Real
set_option maxHeartbeats 1000000
section HI
variable {α:Type*} [MeasureSpace α] {f g:α→ℝ} {a b:ℝ}
structure HI (f:α→ℝ) (a:ℝ):Prop where
  i:Integrable f
  e:∫ x,f x=a
lemma hi (h:Integrable f):HI f (∫ x,f x):=⟨h,rfl⟩
lemma HI.add (h:HI f a) (k:HI g b):HI (fun x=>f x+g x) (a+b):=⟨h.i.add k.i,by rw [integral_add h.i k.i,h.e,k.e]⟩
lemma HI.sub (h:HI f a) (k:HI g b):HI (fun x=>f x-g x) (a-b):=⟨h.i.sub k.i,by rw [integral_sub h.i k.i,h.e,k.e]⟩
lemma HI.mul (h:HI f a) (c:ℝ):HI (fun x=>c*f x) (c*a):=⟨h.i.const_mul c,by rw [integral_const_mul,h.e]⟩
lemma HI.sum {ι} (s:Finset ι) {f:ι→α→ℝ} {a:ι→ℝ} (h:∀i∈s,HI (f i) (a i)):HI (fun x=>∑i∈s,f i x) (∑i∈s,a i) := …  -- left out, as it's much like another proof
lemma HI.c (h:HI f a) (k:∀x,f x=g x) (l:a=b):HI g b:=by rwa [←funext k,←l]
def HI.ff:=0
lemma HI.fn (h:HI f a) (k:∀x,f x=g x):HI g a:=h.c k rfl
lemma HI.ae (h:HI f a) (k:HI g b) (l:∀ᵐ x,f x≤g x):a≤b:=by rw [←h.e,←k.e];exact integral_mono_ae h.i k.i l
lemma HI.le (h:HI f a) (k:HI g b) (l:∀x,f x≤g x):a≤b:=h.ae k (.of_forall l)
lemma HI.eq (h:HI f a) (k:HI g b) (l:∀x,f x=g x):a=b:=(h.fn l).e.symm.trans k.e
lemma HI.pos (h:HI f a) (l:∀x,0≤f x):0≤a:=h.e ▸ integral_nonneg l
lemma HI.pi [SigmaFinite (volume:Measure α)] {n} {f:Fin n→α→ℝ} {a:Fin n→ℝ} (h:∀i,HI (f i) (a i)):HI (fun x:Fin n→α=>∏i,f i (x i)) (∏i,a i) := …  -- left out, as it's much like another proof
lemma HI.mp {β} [MeasureSpace β] {t:β→α} (h:HI f a) (m:MeasurePreserving t):HI (fun x=>f (t x)) a:=
  ⟨m.integrable_comp_of_integrable h.i,by rw [←integral_map m.aemeasurable (by rw [m.map_eq];exact h.i.1),m.map_eq,h.e]⟩
variable {β:Type*} [MeasureSpace β] [SigmaFinite (volume:Measure α)] [SigmaFinite (volume:Measure β)]
lemma HI.pr {g:β→ℝ} (h:HI f a) (k:HI g b):HI (fun x:α×β=>f x.1*g x.2) (a*b):=⟨h.i.mul_prod k.i,by rw [←h.e,←k.e];exact integral_prod_mul f g⟩
lemma HI.fub {f:α×β→ℝ} (h:HI f a):HI (fun x=>∫ y,f (x,y)) a:=⟨h.i.integral_prod_left,(integral_prod f h.i).symm.trans h.e⟩
end HI
open Function (update)
lemma swp {α:Type} [MeasureSpace α] [SigmaFinite (volume:Measure α)] {n} (i:Fin (n+1)):MeasurePreserving (fun p:(Fin (n+1)→α)×α=>(update p.1 i p.2,p.1 i)):=by
  have a:=volume_preserving_piFinSuccAbove (fun _=>α) i
  --> a : MeasurePreserving (⇑(MeasurableEquiv.piFinSuccAbove (fun x => α) i)) volume volume
  have b:=a.prod (MeasurePreserving.id (volume:Measure α))
  --> b : MeasurePreserving (Prod.map (⇑(MeasurableEquiv.piFinSuccAbove (fun x => α) i)) id) (volume.prod volume) (volume.prod volume)
  have c:=(measurePreserving_prodAssoc (volume:Measure α) (volume:Measure (Fin n→α)) (volume:Measure α)).comp b
  --> c : MeasurePreserving (⇑MeasurableEquiv.prodAssoc ∘ Prod.map (⇑(MeasurableEquiv.piFinSuccAbove (fun x => α) i)) id) (volume.prod volume) (volume.prod (volume.prod volume))
  have d:=((a.symm.comp (Measure.measurePreserving_swap (μ:=volume) (ν:=volume))).prod (MeasurePreserving.id (volume:Measure α))).comp (Measure.measurePreserving_swap.comp c)
  --> d : MeasurePreserving (Prod.map (⇑(MeasurableEquiv.piFinSuccAbove (fun x => α) i).symm ∘ Prod.swap) id ∘ Prod.swap ∘ ⇑MeasurableEquiv.prodAssoc ∘ Prod.map (⇑(MeasurableEquiv.piFinSuccAbove (fun x => α) i)) id) (volume.prod volume) (volume.prod volume)
  refine cast (congrArg (fun t=>MeasurePreserving t volume volume) ?_) d
  --> ⊢ Prod.map (⇑(MeasurableEquiv.piFinSuccAbove (fun x => α) i).symm ∘ Prod.swap) id ∘ Prod.swap ∘ ⇑MeasurableEquiv.prodAssoc ∘ Prod.map (⇑(MeasurableEquiv.piFinSuccAbove (fun x => α) i)) id = fun p => (update p.1 i p.2, p.1 i)
  funext p
  --> p : (Fin (n + 1) → α) × α  ⊢ (… ∘ …) p = (update p.1 i p.2, p.1 i)
  simp [MeasurableEquiv.prodAssoc,Fin.insertNthEquiv]
structure Ga where
  c:ℝ
  a:ℝ
  X:ℕ→ℝ
  p:0<a
def co (x:Space) (k:ℕ):ℝ:=if k=0 then x 0 else if k=1 then x 1 else x 2
def dd (x y:ℕ→ℝ):ℝ:=∑k∈range 3,(x k-y k)^2
lemma dde (x y):dd x y=(x 0-y 0)^2+(x 1-y 1)^2+(x 2-y 2)^2:=by simp [dd,sum_range_succ]
lemma ddc (x y):dd (co x) y=(x 0-y 0)^2+(x 1-y 1)^2+(x 2-y 2)^2:=dde _ _
lemma dds (x y):dd x y=dd y x:=by simp only [dde];ring
lemma ddn (x y):dd (co x) (co y)=‖x-y‖^2:=by simp [dde,co,EuclideanSpace.norm_sq_eq,Fin.sum_univ_three]
def Ga.f (g:Ga) (x:Space):=g.c*exp (-g.a*dd (co x) g.X)
def vol (a:ℝ):=π/a*√(π/a)
def Ga.I (g:Ga):=g.c*vol g.a
def Ga.m (g h:Ga):Ga:=⟨g.c*h.c*exp (-(g.a*h.a/(g.a+h.a))*dd g.X h.X),g.a+h.a,fun k=>(g.a*g.X k+h.a*h.X k)/(g.a+h.a),add_pos g.p h.p⟩
lemma mf (g h:Ga) (x):(g.m h).f x=g.f x*h.f x:=by
  have:=add_pos g.p h.p
  --> this : 0 < g.a + h.a
  simp only [Ga.f,Ga.m]
  --> ⊢ g.c * h.c * rexp (-(g.a * h.a / (g.a + h.a)) * dd g.X h.X) * rexp (-(g.a + h.a) * dd (co x) fun k => (g.a * g.X k + h.a * h.X k) / (g.a + h.a)) = g.c * rexp (-g.a * dd (co x) g.X) * (h.c * rexp (-h.a * dd (co x) h.X))
  rw [mul_mul_mul_comm g.c (exp _),mul_assoc (g.c*h.c),←exp_add,←exp_add]
  --> ⊢ g.c * h.c * rexp (-(g.a * h.a / (g.a + h.a)) * dd g.X h.X + -(g.a + h.a) * …) = g.c * h.c * rexp (-g.a * dd (co x) g.X + -h.a * dd (co x) h.X)
  congr 2;simp only [dde];field_simp;ring
@[fun_prop] lemma Ga.cd (g:Ga):ContDiff ℝ (⊤:ℕ∞) g.f:=by unfold Ga.f;simp only [ddc];/-> ⊢ ContDiff ℝ ↑⊤ fun x => g.c * rexp (-g.a * ((x.ofLp 0 - g.X 0) ^ 2 + (x.ofLp 1 - g.X 1) ^ 2 + (x.ofLp 2 - g.X 2) ^ 2)) -/ fun_prop
@[fun_prop] lemma Ga.ct (g:Ga):Continuous g.f:=g.cd.continuous
def mo (a:ℝ):ℕ→ℝ|0=>1|1=>0|n+2=>(n+1)/(2*a)*mo a n
lemma mom {a:ℝ} (p:0<a) (n:ℕ):HI (fun x:ℝ=>x^n*exp (-a*x^2)) (mo a n*√(π/a)) := …  -- left out, as it's proved elsewhere
lemma Ga.mono (g:Ga) (n:Fin 3→ℕ):HI (fun x:Space=>(∏k:Fin 3,(x k-g.X k)^n k)*g.f x) ((∏k,mo g.a (n k))*g.I):=by
  have h (k:Fin 3):=(mom g.p (n k)).mp (measurePreserving_sub_right volume (g.X k))
  --> h : ∀ (k : Fin 3), HI (fun x => (x - g.X ↑k) ^ n k * rexp (-g.a * (x - g.X ↑k) ^ 2)) (mo g.a (n k) * √(π / g.a))
  refine (((HI.pi h).mp (PiLp.volume_preserving_ofLp (Fin 3))).mul g.c).c (fun x=>?_) ?_
  --> x : WithLp 2 (Fin 3 → ℝ)
  --> ⊢ g.c * ∏ i, (x.ofLp i - g.X ↑i) ^ n i * rexp (-g.a * (x.ofLp i - g.X ↑i) ^ 2) = …
  · simp [Fin.prod_univ_three,Ga.f,ddc,mul_add,exp_add];ring
  --> ⊢ g.c * ∏ i, mo g.a (n i) * √(π / g.a) = (∏ k, mo g.a (n k)) * g.I
  · have:=mul_self_sqrt (div_pos pi_pos g.p).le
    --> this : √(π / g.a) * √(π / g.a) = π / g.a
    simp only [Fin.prod_univ_three,Ga.I,vol];generalize √(π/g.a)=s at *;rw [←this];/-> s : ℝ;  h : ∀ (k : Fin 3), HI (fun x => (x - g.X ↑k) ^ n k * rexp (-g.a * (x - g.X ↑k) ^ 2)) (mo g.a (n k) * s);  this : s * s = π / g.a  ⊢ g.c * (mo g.a (n 0) * s * (mo g.a (n 1) * s) * (mo g.a (n 2) * s)) = mo g.a (n 0) * mo g.a (n 1) * mo g.a (n 2) * (g.c * (s * s * s)) -/ ring
lemma Ga.h (g:Ga):HI g.f g.I:=by simpa [mo] using g.mono 0
lemma Ga.hh (g h:Ga):HI (fun x=>g.f x*h.f x) (g.m h).I:=(g.m h).h.fn (mf g h)
def Ga.r (g:Ga) (A:ℕ→ℝ):=3/(2*g.a)+dd g.X A
def ex:Fin 7→Fin 3→ℕ:=![![0,0,0],![1,0,0],![0,1,0],![0,0,1],![2,0,0],![0,2,0],![0,0,2]]
def cf (X A:ℕ→ℝ):Fin 7→ℝ:=![dd X A,2*(X 0-A 0),2*(X 1-A 1),2*(X 2-A 2),1,1,1]
lemma Ga.h2 (g:Ga) (A):HI (fun x=>dd (co x) A*g.f x) (g.r A*g.I):=by
  refine (HI.sum univ fun i _=>(g.mono (ex i)).mul (cf g.X A i)).c (fun x=>?_) ?_
  --> x : Space  ⊢ ∑ i, cf g.X A i * ((∏ k, (x.ofLp k - g.X ↑k) ^ ex i k) * g.f x) = dd (co x) A * g.f x
  · rw [ddc];simp [Fin.sum_univ_succ,Fin.prod_univ_three,ex,cf,dde];/-> ⊢ ((g.X 0 - A 0) ^ 2 + (g.X 1 - A 1) ^ 2 + (g.X 2 - A 2) ^ 2) * g.f x + (2 * (g.X 0 - A 0) * ((x.ofLp 0 - g.X 0) * g.f x) + (2 * (g.X 1 - A 1) * ((x.ofLp 1 - g.X 1) * g.f x) + (2 * (g.X 2 - A 2) * ((x.ofLp 2 - g.X 2) * g.f x) + ((x.ofLp 0 - g.X 0) ^ 2 * g.f x + ((x.ofLp 1 - g.X 1) ^ 2 * g.f x + (x.ofLp 2 - g.X 2) ^ 2 * g.f x))))) = ((x.ofLp 0 - A 0) ^ 2 + (x.ofLp 1 - A 1) ^ 2 + (x.ofLp 2 - A 2) ^ 2) * g.f x -/ ring
  --> ⊢ ∑ i, cf g.X A i * ((∏ k, mo g.a (ex i k)) * g.I) = g.r A * g.I
  · simp [Fin.sum_univ_succ,Fin.prod_univ_three,ex,cf,mo,Ga.r];/-> ⊢ dd g.X A * g.I + (g.a⁻¹ * 2⁻¹ * g.I + (g.a⁻¹ * 2⁻¹ * g.I + g.a⁻¹ * 2⁻¹ * g.I)) = (3 / (2 * g.a) + dd g.X A) * g.I -/ ring
def Ga.cv (g:Ga) (A B:ℕ→ℝ):=3/(2*g.a^2)+(dd g.X A+dd g.X B-dd A B)/g.a
lemma Ga.h4 (g:Ga) (A B):HI (fun x=>dd (co x) A*dd (co x) B*g.f x) ((g.r A*g.r B+g.cv A B)*g.I):=by
  refine (HI.sum univ fun i _=>(HI.sum univ fun j _=>(g.mono (fun k=>ex i k+ex j k)).mul (cf g.X B j)).mul (cf g.X A i)).c (fun x=>?_) ?_
  --> x : Space
  --> ⊢ ∑ i, cf g.X A i * ∑ i_1, cf g.X B i_1 * ((∏ k, (x.ofLp k - g.X ↑k) ^ (ex i k + ex i_1 k)) * g.f x) = dd (co x) A * dd (co x) B * g.f x
  · rw [ddc,ddc];simp [Fin.sum_univ_succ,Fin.prod_univ_three,ex,cf,dde];ring
  --> ⊢ ∑ i, cf g.X A i * ∑ i_1, cf g.X B i_1 * ((∏ k, mo g.a (ex i k + ex i_1 k)) * g.I) = (g.r A * g.r B + g.cv A B) * g.I
  · simp [Fin.sum_univ_succ,Fin.prod_univ_three,ex,cf,mo,Ga.r,Ga.cv,dde];ring
section
variable {E:Type} [NormedAddCommGroup E] {f g:E→ℝ}
structure BC (f:E→ℝ):Prop where
  c:Continuous f
  b:∃C,∀x,‖f x‖≤C
lemma BC.k (c:ℝ):BC fun _:E=>c:=⟨continuous_const,_,fun _=>le_rfl⟩
lemma BC.add:BC f→BC g→BC fun x=>f x+g x:=fun ⟨a,_,b⟩ ⟨c,_,d⟩=>⟨a.add c,_,fun x=>norm_add_le_of_le (b x) (d x)⟩
lemma BC.mul:BC f→BC g→BC fun x=>f x*g x:=fun ⟨a,_,b⟩ ⟨c,_,d⟩=>⟨a.mul c,_,fun x=>norm_mul_le_of_le (b x) (d x)⟩
lemma BC.sub:BC f→BC g→BC fun x=>f x-g x:=fun ⟨a,_,b⟩ ⟨c,_,d⟩=>⟨a.sub c,_,fun x=>norm_sub_le_of_le (b x) (d x)⟩
lemma BC.sq (h:BC f):BC fun x=>f x^2:=by simpa only [pow_two] using h.mul h
lemma BC.comp {F:Type} [NormedAddCommGroup F] (h:BC f) (t:F→E) (c:Continuous t:=by fun_prop):BC fun x=>f (t x):=⟨h.c.comp c,h.b.imp fun _ b _=>b _⟩
lemma BC.sum {ι} (s:Finset ι) {f:ι→E→ℝ} (h:∀i,BC (f i)):BC fun x=>∑i∈s,f i x:=by
  choose C b using fun i=>(h i).b
  --> C : ι → ℝ;  b : ∀ (i : ι) (x : E), ‖f i x‖ ≤ C i
  exact ⟨continuous_finset_sum _ fun i _=>(h i).c,_,fun x=>norm_sum_le_of_le s fun i _=>b i x⟩
variable [MeasureSpace E] [BorelSpace E]
lemma BC.i (h:BC f) (k:Integrable g):Integrable fun x=>f x*g x:=h.b.elim fun _ b=>k.bdd_mul h.c.aestronglyMeasurable (.of_forall b)
structure BI (f:E→ℝ):Prop where
  b:BC f
  i:Integrable f
lemma BI.sq (h:BI f):Integrable fun x=>f x^2:=by simpa only [pow_two] using h.b.i h.i
lemma BI.l2 (h:BI f):MemLp f 2:=(memLp_two_iff_integrable_sq h.i.1).2 h.sq
lemma BI.lin {ι} (s:Finset ι) (c:ι→ℝ) {f:ι→E→ℝ} (h:∀i,BI (f i)):BI fun x=>∑i∈s,c i*f i x:=
  ⟨.sum s fun i=>(BC.k _).mul (h i).b,integrable_finset_sum _ fun i _=>(h i).i.const_mul _⟩
variable [NormedSpace ℝ E]
structure Ni (f:E→ℝ):Prop extends BI f where
  s:ContDiff ℝ (⊤:ℕ∞) f
  d:∀v,BI fun x=>fderiv ℝ f x v
lemma Ni.df (h:Ni f) (x):DifferentiableAt ℝ f x:=h.s.differentiable (by simp) x
lemma dlin {ι} (s:Finset ι) (c:ι→ℝ) {f:ι→E→ℝ} (h:∀i,Ni (f i)) (x v):fderiv ℝ (fun x=>∑i∈s,c i*f i x) x v=∑i∈s,c i*fderiv ℝ (f i) x v:=by
  rw [(HasFDerivAt.fun_sum fun i _=>((h i).df x).hasFDerivAt.const_mul (c i)).fderiv];/-> ⊢ (∑ i ∈ s, c i • fderiv ℝ (f i) x) v = ∑ i ∈ s, c i * (fderiv ℝ (f i) x) v -/ simp
lemma Ni.lin {ι} (s:Finset ι) (c:ι→ℝ) {f:ι→E→ℝ} (h:∀i,Ni (f i)):Ni fun x=>∑i∈s,c i*f i x:=
  ⟨.lin s c fun i=>(h i).toBI,ContDiff.sum fun i _=>contDiff_const.mul (h i).s,fun v=>by simp only [dlin s c h];/-> ⊢ BI fun x => ∑ i ∈ s, c i * (fderiv ℝ (f i) x) v -/ exact .lin s c fun i=>(h i).d v⟩
lemma Ni.sub (h:Ni f) (k:Ni g):Ni fun x=>f x-g x:=⟨⟨h.b.sub k.b,h.i.sub k.i⟩,h.s.sub k.s,fun v=>by
  --> ⊢ BI fun x => (fderiv ℝ (fun x => f x - g x) x) v
  simp only [fderiv_fun_sub (h.df _) (k.df _)];/-> ⊢ BI fun x => (fderiv ℝ f x - fderiv ℝ g x) v -/ exact ⟨(h.d v).b.sub (k.d v).b,(h.d v).i.sub (k.d v).i⟩⟩
lemma nic [IsFiniteMeasureOnCompacts (volume:Measure E)] (s:ContDiff ℝ (⊤:ℕ∞) f) (c:HasCompactSupport f):Ni f:=by
  have h {g:E→ℝ} (a:Continuous g) (b:HasCompactSupport g):BI g:=⟨⟨a,b.exists_bound_of_continuous a⟩,a.integrable_of_hasCompactSupport b⟩
  exact ⟨h s.continuous c,s,fun v=>h ((s.continuous_fderiv (by simp)).clm_apply continuous_const) (c.fderiv_apply ℝ v)⟩
end
abbrev ee (k:Fin 3):Space:=EuclideanSpace.single k 1
def D (k:Fin 3) (f:Space→ℝ) (x:Space):=fderiv ℝ f x (ee k)
lemma Ni.D {f} (h:Ni f) (k):BI (D k f):=h.d _
lemma Dl {f:Space→ℝ} {x k d} (h:DifferentiableAt ℝ f x) (l:HasDerivAt (fun t:ℝ=>f (x+t•ee k)) d 0):D k f x=d:=
  HasDerivAt.unique (h.hasFDerivAt.hasLineDerivAt (ee k)) l
lemma lk (x:Space) (k j) (c:ℝ):HasDerivAt (fun t:ℝ=>(x+t•ee k) j-c) (ee k j) 0:=
  ((hasDerivAt_mul_const (ee k j)).const_add (x j)).sub_const c
lemma ldd (x:Space) (k A):HasDerivAt (fun t:ℝ=>dd (co (x+t•ee k)) A) (2*(x k-A k)) 0:=by
  simp only [ddc]
  --> ⊢ HasDerivAt (fun t => ((x + t • ee k).ofLp 0 - A 0) ^ 2 + ((x + t • ee k).ofLp 1 - A 1) ^ 2 + ((x + t • ee k).ofLp 2 - A 2) ^ 2) (2 * (x.ofLp k - A ↑k)) 0
  refine ((((lk x k 0 _).pow 2).add ((lk x k 1 _).pow 2)).add ((lk x k 2 _).pow 2)).congr_deriv ?_
  --> ⊢ ↑2 * ((x + 0 • ee k).ofLp 0 - A 0) ^ (2 - 1) * (ee k).ofLp 0 + ↑2 * ((x + 0 • ee k).ofLp 1 - A 1) ^ (2 - 1) * (ee k).ofLp 1 + ↑2 * ((x + 0 • ee k).ofLp 2 - A 2) ^ (2 - 1) * (ee k).ofLp 2 = 2 * (x.ofLp k - A ↑k)
  fin_cases k <;> simp
lemma Ga.l (g:Ga) (x:Space) (k):HasDerivAt (fun t:ℝ=>g.f (x+t•ee k)) (-2*g.a*((x k-g.X k)*g.f x)) 0:=
  (((ldd x k g.X).const_mul (-g.a)).exp.const_mul g.c).congr_deriv (by simp [Ga.f];/-> ⊢ g.c * (rexp (-(g.a * dd (co x) g.X)) * (g.a * (2 * (x.ofLp k - g.X ↑k)))) = 2 * g.a * ((x.ofLp k - g.X ↑k) * (g.c * rexp (-(g.a * dd (co x) g.X)))) -/ ring)
lemma Ga.d (g:Ga) (k):D k g.f=fun x=> -2*g.a*((x k-g.X k)*g.f x):=funext fun x=>Dl (g.cd.differentiable (by simp) x) (g.l x k)
lemma Ga.d2 (g:Ga) (k):D k (D k g.f)=fun x=>(4*g.a^2*(x k-g.X k)^2-2*g.a)*g.f x:=by
  ext x;rw [g.d];have:=g.cd.differentiable (by simp)
  --> x : Space;  this : Differentiable ℝ g.f
  --> ⊢ D k (fun x => -2 * g.a * ((x.ofLp k - g.X ↑k) * g.f x)) x = …
  exact Dl (by fun_prop) ((((lk x k k _).mul (g.l x k)).const_mul _).congr_deriv (by simp;/-> ⊢ -(2 * g.a * (g.f x + -((x.ofLp k - g.X ↑k) * (2 * g.a * ((x.ofLp k - g.X ↑k) * g.f x))))) = … -/ ring))
lemma dd0 (x y):0≤dd x y:=by unfold dd;positivity
lemma ddf (x:Space) (A):dd (co x) A=∑k:Fin 3,(x k-A k)^2:=by simp [ddc,Fin.sum_univ_three]
lemma ddk (x:Space) (A:ℕ→ℝ) (k:Fin 3):(x k-A k)^2≤dd (co x) A:=by
  rw [ddf];/-> ⊢ (x.ofLp k - A ↑k) ^ 2 ≤ ∑ k, (x.ofLp k - A ↑k) ^ 2 -/ exact single_le_sum (f:=fun k:Fin 3=>(x k-A k)^2) (fun _ _=>sq_nonneg _) (mem_univ k)
lemma Ga.bi (g:Ga) (p:Space→ℝ) (c:Continuous p) (h:∀x,|p x|≤1+dd (co x) g.X):BI fun x=>p x*g.f x:=by
  refine ⟨⟨by fun_prop,|g.c| *(1+1/g.a),fun x=>?_⟩,(g.h.add (g.h2 g.X)).i.mono (c.mul g.ct).aestronglyMeasurable (.of_forall fun x=>?_)⟩
  --> x : Space  ⊢ ‖p x * g.f x‖ ≤ |g.c| * (1 + 1 / g.a)
  · have:=g.p;have d:=dd0 (co x) g.X
    --> this : 0 < g.a;  d : 0 ≤ dd (co x) g.X
    simp only [Ga.f,norm_eq_abs,abs_mul,abs_exp]
    --> ⊢ |p x| * (|g.c| * rexp (-g.a * dd (co x) g.X)) ≤ |g.c| * (1 + 1 / g.a)
    rw [mul_left_comm];gcongr
    --> ⊢ |p x| * rexp (-g.a * dd (co x) g.X) ≤ 1 + 1 / g.a
    rw [neg_mul,exp_neg,←div_eq_mul_inv,div_le_iff₀ (exp_pos _)]
    --> ⊢ |p x| ≤ (1 + 1 / g.a) * rexp (g.a * dd (co x) g.X)
    grw [h x,←add_one_le_exp]
    --> ⊢ 1 + dd (co x) g.X ≤ (1 + 1 / g.a) * (g.a * dd (co x) g.X + 1)
    field_simp;/-> ⊢ (1 + dd (co x) g.X) * g.a ≤ (g.a + 1) * (dd (co x) g.X * g.a + 1) -/ nlinarith [mul_nonneg (sq_nonneg g.a) d]
  --> x : Space  ⊢ ‖p x * g.f x‖ ≤ ‖g.f x + dd (co x) g.X * g.f x‖
  · rw [←one_add_mul,norm_mul,norm_mul];gcongr;/-> ⊢ ‖p x‖ ≤ ‖1 + dd (co x) g.X‖ -/ exact (h x).trans (le_abs_self _)
lemma BI.k {f:Space→ℝ} (h:BI f) (c:ℝ):BI fun x=>c*f x:=⟨(BC.k c).mul h.b,h.i.const_mul c⟩
lemma Ga.n (g:Ga):Ni g.f:=by
  refine ⟨by simpa using g.bi (fun _=>1) continuous_const (by simp [dd0]),g.cd,fun v=>?_⟩
  --> v : Space  ⊢ BI fun x => (fderiv ℝ g.f x) v
  have h (k):BI (D k g.f):=by
    rw [g.d];/-> ⊢ BI fun x => -2 * g.a * ((x.ofLp k - g.X ↑k) * g.f x) -/ exact (g.bi _ (by fun_prop) fun x=>by have:=ddk x g.X k;rw [abs_le];constructor <;> nlinarith [sq_nonneg (x k-g.X k+1),sq_nonneg (x k-g.X k-1)]).k _
  have e:v=∑k,v k•ee k:=by ext k;/-> k : Fin 3  ⊢ v.ofLp k = (∑ k, v.ofLp k • ee k).ofLp k -/ fin_cases k <;> simp [Fin.sum_univ_three]
  convert BI.lin univ (fun k=>v k) h using 2
  --> ⊢ (fderiv ℝ g.f x✝) v = ∑ i, v.ofLp i * D i g.f x✝
  conv_lhs=>rw [e]
  --> ⊢ (fderiv ℝ g.f x✝) (∑ k, v.ofLp k • ee k) = ∑ i, v.ofLp i * D i g.f x✝
  simp [D]
lemma Ga.b2 (g:Ga) (k):Integrable (D k (D k g.f)):=by
  rw [g.d2]
  --> ⊢ Integrable (fun x => (4 * g.a ^ 2 * (x.ofLp k - g.X ↑k) ^ 2 - 2 * g.a) * g.f x) volume
  have h:=g.bi (fun x=>(x k-g.X k)^2) (by fun_prop) fun x=>by rw [abs_sq];/-> x : Space  ⊢ (x.ofLp k - g.X ↑k) ^ 2 ≤ 1 + dd (co x) g.X -/ linarith [ddk x g.X k]
  --> h : BI fun x => (x.ofLp k - g.X ↑k) ^ 2 * g.f x
  exact ((((hi h.i).mul (4*g.a^2)).sub (g.h.mul (2*g.a))).fn fun x=>by ring).i
def ip (f g:Space→ℝ):=∫x,f x*g x
lemma ips (f g):ip f g=ip g f:=by simp [ip,mul_comm]
lemma hip {f g:Space→ℝ} (a:MemLp f 2) (b:MemLp g 2):HI (fun x=>f x*g x) (ip f g):=hi (a.integrable_mul b)
lemma BC.h {f g:Space→ℝ} (a:BC f) (b:Integrable g):HI (fun x=>f x*g x) (ip f g):=hi (a.i b)
def Ga.L (g:Ga) (x:Space):=(6*g.a-4*g.a^2*dd (co x) g.X)*g.f x
lemma Ga.Lb (g:Ga):BI g.L:=by
  have a:=g.n.toBI.k (6*g.a)
  --> a : BI fun x => 6 * g.a * g.f x
  have b:=(g.bi (fun x=>dd (co x) g.X) (by simp only [ddc];fun_prop) (by simp [abs_of_nonneg (dd0 _ _)])).k (4*g.a^2)
  --> b : BI fun x => 4 * g.a ^ 2 * (dd (co x) g.X * g.f x)
  convert BI.mk (a.b.sub b.b) (a.i.sub b.i) using 2;unfold Ga.L;/-> x✝ : Space  ⊢ (6 * g.a - 4 * g.a ^ 2 * dd (co x✝) g.X) * g.f x✝ = 6 * g.a * g.f x✝ - 4 * g.a ^ 2 * (dd (co x✝) g.X * g.f x✝) -/ ring
def gr (f g:Space→ℝ) (x:Space):=∑k,D k f x*D k g x
lemma gri {f g} (a:Ni f) (b:Ni g):Integrable (gr f g):=integrable_finset_sum _ fun k _=>(a.D k).b.i (b.D k).i
lemma Ga.ibp (g:Ga) {f} (h:Ni f):HI (gr f g.f) (ip f g.L):=by
  have a:=HI.sum univ fun k _=>(h.D k).b.h (g.n.D k).i
  --> a : HI (fun x => ∑ i, D i f x * D i g.f x) (∑ i, ip (D i f) (D i g.f))
  have e (k):ip f (D k (D k g.f))= -ip (D k f) (D k g.f):=
    integral_mul_fderiv_eq_neg_fderiv_mul_of_integrable ((h.D k).b.i (g.n.D k).i) (h.b.i (g.b2 k)) (h.b.i (g.n.D k).i) (fun x _=>h.df x) fun x _=>by rw [g.d];have:=g.n.df x;/-> k : Fin 3;  x : Space;  x✝ : x ∈ tsupport f;  this : DifferentiableAt ℝ g.f x  ⊢ DifferentiableAt ℝ (fun x => -2 * g.a * ((x.ofLp k - g.X ↑k) * g.f x)) x -/ fun_prop
  have b:=((HI.sum univ fun k _=>h.b.h (g.b2 k)).mul (-1)).eq (h.b.h g.Lb.i) fun x=>by simp only [g.d2,Ga.L,ddf,Fin.sum_univ_three];/-> x : Space  ⊢ -1 * (f x * ((4 * g.a ^ 2 * (x.ofLp 0 - g.X ↑0) ^ 2 - 2 * g.a) * g.f x) + f x * ((4 * g.a ^ 2 * (x.ofLp 1 - g.X ↑1) ^ 2 - 2 * g.a) * g.f x) + f x * ((4 * g.a ^ 2 * (x.ofLp 2 - g.X ↑2) ^ 2 - 2 * g.a) * g.f x)) = f x * ((6 * g.a - 4 * g.a ^ 2 * ((x.ofLp 0 - g.X ↑0) ^ 2 + (x.ofLp 1 - g.X ↑1) ^ 2 + (x.ofLp 2 - g.X ↑2) ^ 2)) * g.f x) -/ ring
  --> b : -1 * ∑ i, ip f (D i (D i g.f)) = ip f g.L
  exact a.c (fun _=>rfl) (by simpa [e] using b)
def KE (f:Space→ℝ):=∫x,gr f f x
lemma hardy {f:Space→ℝ} (h:Ni f) (c:HasCompactSupport f) (A) {η:ℝ} (p:0<η):∫x,(dd (co x) A+η)⁻¹*f x^2≤4*KE f:=by
  let u (x:Space):=(dd (co x) A+η)⁻¹
  have P (x):0<dd (co x) A+η:=by linarith [dd0 (co x) A]
  have us:ContDiff ℝ (⊤:ℕ∞) u:=ContDiff.inv (by simp only [ddc];fun_prop) fun x=>(P x).ne'
  let g (k:Fin 3) (x:Space):=(x k-A k)*u x*f x
  have n (k):Ni (g k):=nic (by have:=h.s;fun_prop) c.mul_left
  have d (k x):D k (g k) x=(u x-2*(x k-A k)^2*u x^2)*f x+(x k-A k)*u x*D k f x:=
    Dl ((n k).df x) ((((lk x k k _).mul (((ldd x k A).add_const η).inv (P _).ne')).mul ((h.df x).hasFDerivAt.hasLineDerivAt (ee k))).congr_deriv (by have:=P x;simp [u,D,-mul_eq_mul_right_iff];field_simp;/-> k : Fin 3;  x : Space;  this : 0 < dd (co x) A + η  ⊢ (dd (co x) A + η + -((x.ofLp k - A ↑k) ^ 2 * 2)) * f x = f x * (dd (co x) A + η - (x.ofLp k - A ↑k) ^ 2 * 2) -/ ring))
  have e (k):ip f (D k (g k))= -ip (D k f) (g k):=
    integral_mul_fderiv_eq_neg_fderiv_mul_of_integrable ((h.D k).b.i (n k).i) (h.b.i ((n k).D k).i) (h.b.i (n k).i) (fun x _=>h.df x) fun x _=>(n k).df x
  have I:Integrable fun x=>u x*f x^2:=by simpa only [pow_two] using (nic (us.mul (h.s.mul h.s)) c.mul_left.mul_left).i
  have:=(hi I).le (((hi (gri h h)).mul 4).add (HI.sum univ fun k _=>((h.b.h ((n k).D k).i).add ((h.D k).b.h (n k).i)).mul 2)) fun x=>by
    --> x : Space  ⊢ u x * f x ^ 2 ≤ 4 * gr f f x + ∑ i, 2 * (f x * D i (g i) x + D i f x * g i x)
    have a:0≤∑k,(2*D k f x+g k x)^2:=by positivity
    have b:u x*(dd (co x) A+η)=1:=inv_mul_cancel₀ (P x).ne'
    have c:0≤η*(u x*f x)^2:=by positivity
    simp only [d];simp only [gr,g,ddf,Fin.sum_univ_three] at a b ⊢
    --> a : 0 ≤ (2 * D 0 f x + (x.ofLp 0 - A ↑0) * u x * f x) ^ 2 + (2 * D 1 f x + (x.ofLp 1 - A ↑1) * u x * f x) ^ 2 + (2 * D 2 f x + (x.ofLp 2 - A ↑2) * u x * f x) ^ 2
    --> b : u x * ((x.ofLp 0 - A ↑0) ^ 2 + (x.ofLp 1 - A ↑1) ^ 2 + (x.ofLp 2 - A ↑2) ^ 2 + η) = 1  ⊢ (long)
    linear_combination a+5*c+5*u x*f x^2*b
  --> this : ∫ (x : Space), u x * f x ^ 2 ≤ (4 * ∫ (x : Space), gr f f x) + ∑ i, 2 * (ip f (D i (g i)) + ip (D i f) (g i))
  simpa [e,KE,u] using this
def gw (a z x:ℝ):=(√(π/a))⁻¹*exp (-a*(x-z)^2)
lemma gw0 (a z x):0≤gw a z x:=by unfold gw;positivity
lemma gwm {a} (p:0<a) (z n):HI (fun x=>(x-z)^n*gw a z x) (mo a n):=
  (((mom p n).mp (measurePreserving_sub_right volume z)).mul (√(π/a))⁻¹).c (fun x=>by unfold gw;ring) (by field_simp)
lemma gw1 {a} (p:0<a) (z):HI (gw a z) 1:=by simpa [mo] using gwm p z 0
lemma var {E:Type} [NormedAddCommGroup E] [MeasureSpace E] [BorelSpace E] {w f:E→ℝ} (h:HI w 1) (b:BC f) (c:ℝ):HI (fun x=>(f x-c)^2*w x) ((∫x,f x^2*w x)-2*c*(∫x,f x*w x)+c^2):=
  (((hi (b.sq.i h.i)).sub ((hi (b.i h.i)).mul (2*c))).add (h.mul (c^2))).c (fun x=>by ring) (by ring)
lemma po1 {a} (p:0<a) (z) {f d:ℝ→ℝ} (b:BC f) (c:BC d) (h:∀x,HasDerivAt f (d x) x):
    2*a*((∫x,f x^2*gw a z x)-(∫x,f x*gw a z x)^2)≤∫x,d x^2*gw a z x:=by
  let F (x):=∫t in z..x,d t^2
  have dF (x):HasDerivAt F (d x^2) x:=(c.sq.c.integral_hasStrictDerivAt z x).hasDerivAt
  have cF:Continuous F:=continuous_iff_continuousAt.2 fun x=>(dF x).continuousAt
  have cs (x):(f x-f z)^2≤(x-z)*F x:=by
    by_cases e:x=z
    --> e : x = z
    · simp [e]
    --> e : ¬x = z
    obtain ⟨s,hs⟩:∃s,f x=f z+s*(x-z):=⟨(f x-f z)/(x-z),by have:=sub_ne_zero.2 e;field_simp;/-> this : x - z ≠ 0  ⊢ f x = f z + (f x - f z) -/ ring⟩
    have m:Monotone fun t=>F t-2*s*f t+s^2*t:=monotone_of_hasDerivAt_nonneg (f':=fun t=>(d t-s)^2) (fun t=>(((dF t).sub ((h t).const_mul _)).add ((hasDerivAt_id t).const_mul _)).congr_deriv (by ring)) fun t=>sq_nonneg _
    have z0:F z=0:=by simp [F]
    rcases le_total x z with l|l <;> have k:=mul_nonneg (sub_nonneg.2 l) (sub_nonneg.2 (m l)) <;> simp only [hs,z0] at k ⊢ <;> linarith
  have I (n:ℕ):Integrable fun x=>F x*((x-z)^n*gw a z x):=by
    obtain ⟨C,k⟩:=c.sq.b
    --> C : ℝ;  k : ∀ (x : ℝ), ‖d x ^ 2‖ ≤ C
    refine ((gwm p z (n+1)).i.norm.const_mul C).mono' (Continuous.aestronglyMeasurable (by unfold gw;fun_prop)) (.of_forall fun x=>?_)
    --> x : ℝ  ⊢ ‖F x * ((x - z) ^ n * gw a z x)‖ ≤ C * ‖(x - z) ^ (n + 1) * gw a z x‖
    have:‖F x‖≤C*|x-z|:=intervalIntegral.norm_integral_le_of_norm_le_const fun t _=>k t
    rw [norm_mul];grw [this];apply le_of_eq;simp;/-> ⊢ C * |x - z| * (|x - z| ^ n * |gw a z x|) = C * (|x - z| ^ (n + 1) * |gw a z x|) -/ ring
  have J:=(hi (c.sq.i (gw1 p z).i)).sub ((hi (I 1)).mul (2*a))
  --> J : HI (fun x => d x ^ 2 * gw a z x - 2 * a * (F x * ((x - z) ^ 1 * gw a z x))) ((∫ (x : ℝ), d x ^ 2 * gw a z x) - 2 * a * ∫ (x : ℝ), F x * ((x - z) ^ 1 * gw a z x))
  have K:=integral_eq_zero_of_hasDerivAt_of_integrable (fun x=>by
    --> x : ℝ
    --> ⊢ HasDerivAt (fun x => F x * ((x - z) ^ 0 * gw a z x)) (d x ^ 2 * gw a z x - 2 * a * (F x * ((x - z) ^ 1 * gw a z x))) x
    simp only [pow_zero,one_mul]
    --> ⊢ HasDerivAt (fun x => F x * gw a z x) (d x ^ 2 * gw a z x - 2 * a * (F x * ((x - z) ^ 1 * gw a z x))) x
    exact ((dF x).mul (((((hasDerivAt_id x).sub_const z).pow 2).const_mul (-a)).exp.const_mul (√(π/a))⁻¹)).congr_deriv (by simp [gw];ring)) J.i (I 0)
  --> K : ∫ (x : ℝ), d x ^ 2 * gw a z x - 2 * a * (F x * ((x - z) ^ 1 * gw a z x)) = 0
  rw [J.e] at K
  --> K : (∫ (x : ℝ), d x ^ 2 * gw a z x) - 2 * a * ∫ (x : ℝ), F x * ((x - z) ^ 1 * gw a z x) = 0
  have L:=(var (gw1 p z) b (f z)).le (hi (I 1)) fun x=>by linarith [mul_le_mul_of_nonneg_right (cs x) (gw0 a z x)]
  --> L : ((∫ (x : ℝ), f x ^ 2 * gw a z x) - 2 * f z * ∫ (x : ℝ), f x * gw a z x) + f z ^ 2 ≤ ∫ (x : ℝ), F x * ((x - z) ^ 1 * gw a z x)
  linarith [mul_le_mul_of_nonneg_left L p.le,mul_nonneg p.le (sq_nonneg ((∫x,f x*gw a z x)-f z))]
lemma avg {E:Type} [NormedAddCommGroup E] [MeasureSpace E] [BorelSpace E] {w:E→ℝ} {f:ℝ×E→ℝ} (h:Integrable w) (b:BC f):BC fun t=>∫y,f (t,y)*w y:=by
  obtain ⟨C,k⟩:=b.b
  --> C : ℝ;  k : ∀ (x : ℝ × E), ‖f x‖ ≤ C
  have l (t):∀ᵐ y,‖f (t,y)*w y‖≤C*‖w y‖:=.of_forall fun y=>by rw [norm_mul];/-> t : ℝ;  y : E  ⊢ ‖f (t, y)‖ * ‖w y‖ ≤ C * ‖w y‖ -/ grw [k]
  exact ⟨continuous_of_dominated (fun t=>((b.comp fun y=>(t,y)).i h).1) l (h.norm.const_mul C) (.of_forall fun y=>by have:=b.c;fun_prop),_,fun t=>norm_integral_le_of_norm_le (h.norm.const_mul C) (l t)⟩
lemma pon {a} (p:0<a) (n:ℕ):∀(z:Fin n→ℝ) (f:(Fin n→ℝ)→ℝ) (d:Fin n→(Fin n→ℝ)→ℝ),BC f→(∀k,BC (d k))→(∀k x t,HasDerivAt (fun t=>f (update x k t)) (d k (update x k t)) t)→
    2*a*((∫x,f x^2*∏k,gw a (z k) (x k))-(∫x,f x*∏k,gw a (z k) (x k))^2)≤∑j,∫x,d j x^2*∏k,gw a (z k) (x k):=by
  induction n with
  --> ⊢ ∀ (z : Fin 0 → ℝ) (f : (Fin 0 → ℝ) → ℝ) (d : Fin 0 → (Fin 0 → ℝ) → ℝ), BC f → (∀ (k : Fin 0), BC (d k)) → (∀ (k : Fin 0) (x : Fin 0 → ℝ) (t : ℝ), …) → 2 * a * ((∫ (x : Fin 0 → ℝ), f x ^ 2 * ∏ k, gw a (z k) (x k)) - (∫ (x : Fin 0 → ℝ), f x * ∏ k, gw a (z k) (x k)) ^ 2) ≤ ∑ j, ∫ (x : Fin 0 → ℝ), d j x ^ 2 * ∏ k, gw a (z k) (x k)
  | zero=>intro z f d _ _ _;/-> z : Fin 0 → ℝ;  f : (Fin 0 → ℝ) → ℝ;  d : Fin 0 → (Fin 0 → ℝ) → ℝ;  a✝² : BC f;  a✝¹ : ∀ (k : Fin 0), BC (d k);  a✝ : ∀ (k : Fin 0) (x : Fin 0 → ℝ) (t : ℝ), HasDerivAt (fun t => f (update x k t)) (d k (update x k t)) t -/ simp [integral_unique,Measure.real,volume_pi]
  | succ n ih=>
    --> ih : ∀ (z : Fin n → ℝ) (f : (Fin n → ℝ) → ℝ) (d : Fin n → (Fin n → ℝ) → ℝ), BC f → (∀ (k : Fin n), BC (d k)) → (∀ (k : Fin n) (x : Fin n → ℝ) (t : ℝ), HasDerivAt (fun t => f (update x k t)) (d k (update x k t)) t) → 2 * a * ((∫ (x : Fin n → ℝ), f x ^ 2 * ∏ k, gw a (z k) (x k)) - (∫ (x : Fin n → ℝ), f x * ∏ k, gw a (z k) (x k)) ^ 2) ≤ ∑ j, ∫ (x : Fin n → ℝ), d j x ^ 2 * ∏ k, gw a (z k) (x k)
    --> ⊢ ∀ (z : Fin (n + 1) → ℝ) (f : (Fin (n + 1) → ℝ) → ℝ) (d : Fin (n + 1) → (Fin (n + 1) → ℝ) → ℝ), BC f → (∀ (k : Fin (n + 1)), BC (d k)) → (∀ (k : Fin (n + 1)) (x : Fin (n + 1) → ℝ) (t : ℝ), …) → 2 * a * ((∫ (x : Fin (n + 1) → ℝ), f x ^ 2 * ∏ k, gw a (z k) (x k)) - (∫ (x : Fin (n + 1) → ℝ), f x * ∏ k, gw a (z k) (x k)) ^ 2) ≤ ∑ j, ∫ (x : Fin (n + 1) → ℝ), d j x ^ 2 * ∏ k, gw a (z k) (x k)
    intro z f d b c h
    --> z : Fin (n + 1) → ℝ;  f : (Fin (n + 1) → ℝ) → ℝ;  d : Fin (n + 1) → (Fin (n + 1) → ℝ) → ℝ;  b : BC f
    --> c : ∀ (k : Fin (n + 1)), BC (d k)
    --> h : ∀ (k : Fin (n + 1)) (x : Fin (n + 1) → ℝ) (t : ℝ), HasDerivAt (fun t => f (update x k t)) (d k (update x k t)) t
    let w (y:Fin n→ℝ):=∏k,gw a (z k.succ) (y k)
    have W:HI w 1:=by simpa using HI.pi fun k:Fin n=>gw1 p (z k.succ)
    let M (f:(Fin (n+1)→ℝ)→ℝ) (t:ℝ):=∫y,f (Fin.cons t y)*w y
    have B {f} (b:BC f):BC (M f):=avg W.i (b.comp fun q:ℝ×(Fin n→ℝ)=>Fin.cons q.1 q.2)
    have S {f:(Fin (n+1)→ℝ)→ℝ} (b:BC f) (t:ℝ):=b.comp fun y:Fin n→ℝ=>Fin.cons t y
    --> S : ∀ {f : (Fin (n + 1) → ℝ) → ℝ}, BC f → ∀ (t : ℝ), BC fun x => f (Fin.cons t x)
    have F {f} (b:BC f):HI (fun t=>M f t*gw a (z 0) t) (∫x,f x*∏k,gw a (z k) (x k)):=by
      refine ((hi (b.i (HI.pi fun k=>gw1 p (z k)).i)).mp (volume_preserving_piFinSuccAbove (fun _=>ℝ) 0).symm).fub.fn fun t=>?_
      --> t : ℝ
      --> ⊢ ∫ (y : Fin n → ℝ), f ((MeasurableEquiv.piFinSuccAbove (fun x => ℝ) 0).symm (t, y)) * ∏ i, gw a (z i) ((MeasurableEquiv.piFinSuccAbove (fun x => ℝ) 0).symm (t, y) i) = M f t * gw a (z 0) t
      rw [←integral_mul_const];congr 1;ext y
      --> y : Fin n → ℝ  ⊢ … = f (Fin.cons t y) * w y * gw a (z 0) t
      simp [Fin.prod_univ_succ,w,Fin.consEquiv];/-> ⊢ f (Fin.cons t y) * (gw a (z 0) t * ∏ x, gw a (z x.succ) (y x)) = (f (Fin.cons t y) * ∏ x, gw a (z x.succ) (y x)) * gw a (z 0) t -/ ring
    have P:=po1 p (z 0) (B b) (B (c 0)) fun t=>by
      --> t : ℝ  ⊢ HasDerivAt (M f) (M (d 0) t) t
      obtain ⟨C,k⟩:=(c 0).b
      --> C : ℝ;  k : ∀ (x : Fin (n + 1) → ℝ), ‖d 0 x‖ ≤ C
      exact (hasDerivAt_integral_of_dominated_loc_of_deriv_le (F':=fun t y=>d 0 (Fin.cons t y)*w y) Filter.univ_mem (.of_forall fun t=>((S b t).i W.i).1) ((S b t).i W.i) ((S (c 0) t).i W.i).1 (.of_forall fun y t _=>by rw [norm_mul];grw [k]) (W.i.norm.const_mul C) (.of_forall fun y t _=>by simpa using (h 0 (Fin.cons 0 y) t).mul_const (w y))).2
    --> P : 2 * a * ((∫ (x : ℝ), M f x ^ 2 * gw a (z 0) x) - (∫ (x : ℝ), M f x * gw a (z 0) x) ^ 2) ≤ ∫ (x : ℝ), M (d 0) x ^ 2 * gw a (z 0) x
    have Q:=((((F b.sq).sub (hi ((B b).sq.i (gw1 p (z 0)).i))).mul (2*a)).add (hi ((B (c 0)).sq.i (gw1 p (z 0)).i))).le (HI.sum univ fun j _=>F (c j).sq) fun t=>by
      --> t : ℝ
      --> ⊢ 2 * a * (M (fun x => f x ^ 2) t * gw a (z 0) t - M f t ^ 2 * gw a (z 0) t) + M (d 0) t ^ 2 * gw a (z 0) t ≤ ∑ i, M (fun x => d i x ^ 2) t * gw a (z 0) t
      have u:2*a*(M (fun x=>f x^2) t-M f t^2)≤∑j:Fin n,M (fun x=>d j.succ x^2) t:=ih (fun k=>z k.succ) _ _ (S b t) (fun k=>S (c k.succ) t) fun k x s=>by simpa only [Fin.cons_update] using h k.succ (Fin.cons t x) s
      have v:0≤M (fun x=>d 0 x^2) t-2*M (d 0) t*M (d 0) t+M (d 0) t^2:=(var W (S (c 0) t) _).pos fun x=>mul_nonneg (sq_nonneg _) (prod_nonneg fun _ _=>gw0 _ _ _)
      rw [←sum_mul,Fin.sum_univ_succ]
      --> ⊢ … ≤ (M (fun x => d 0 x ^ 2) t + ∑ i, M (fun x => d i.succ x ^ 2) t) * gw a (z 0) t
      linarith [mul_le_mul_of_nonneg_right (add_le_add u v) (gw0 a (z 0) t)]
    --> Q : 2 * a * ((∫ (x : Fin (n + 1) → ℝ), f x ^ 2 * ∏ k, gw a (z k) (x k)) - ∫ (x : ℝ), M f x ^ 2 * gw a (z 0) x) + ∫ (x : ℝ), M (d 0) x ^ 2 * gw a (z 0) x ≤ ∑ i, ∫ (x : Fin (n + 1) → ℝ), d i x ^ 2 * ∏ k, gw a (z k) (x k)
    rw [(F b).e] at P;/-> P : 2 * a * (… - (∫ (x : Fin (n + 1) → ℝ), f x * ∏ k, gw a (z k) (x k)) ^ 2) ≤ … -/ linarith
lemma Ga.po (g:Ga) (c:0<g.c) {f} (h:Ni f):2*g.a*(ip g.f (fun x=>f x^2)-ip f g.f^2/g.I)≤ ip g.f (gr f f):=by
  have p:=g.p
  --> p : 0 < g.a
  have I:0<g.I:=by unfold Ga.I vol;/-> ⊢ 0 < g.c * (π / g.a * √(π / g.a)) -/ positivity
  have P:=pon p 3 (fun k=>g.X k) _ _ (h.b.comp (WithLp.toLp 2)) (fun k=>(h.D k).b.comp (WithLp.toLp 2)) fun k x t=>
    (h.df _).hasFDerivAt.comp_hasDerivAt t ((EuclideanSpace.equiv (Fin 3) ℝ).symm.hasFDerivAt.comp_hasDerivAt t (hasDerivAt_update x k t))
  --> P : 2 * g.a * ((∫ (x : Fin 3 → ℝ), f (WithLp.toLp 2 x) ^ 2 * ∏ k, gw g.a (g.X ↑k) (x k)) - (∫ (x : Fin 3 → ℝ), f (WithLp.toLp 2 x) * ∏ k, gw g.a (g.X ↑k) (x k)) ^ 2) ≤ ∑ j, ∫ (x : Fin 3 → ℝ), D j f (WithLp.toLp 2 x) ^ 2 * ∏ k, gw g.a (g.X ↑k) (x k)
  have E {u:Space→ℝ} (b:BC u):∫x:Fin 3→ℝ,u (WithLp.toLp 2 x)*∏k:Fin 3,gw g.a (g.X k) (x k)=g.I⁻¹*ip u g.f:=by
    refine ((((b.h g.n.i).mp (PiLp.volume_preserving_toLp (Fin 3))).mul _).fn fun x=>?_).e
    --> x : Fin 3 → ℝ
    --> ⊢ g.I⁻¹ * (u (WithLp.toLp 2 x) * g.f (WithLp.toLp 2 x)) = u (WithLp.toLp 2 x) * ∏ k, gw g.a (g.X ↑k) (x k)
    have:=mul_self_sqrt (div_pos pi_pos p).le
    --> this : √(π / g.a) * √(π / g.a) = π / g.a
    simp only [Ga.I,vol,gw];generalize √(π/g.a)=s at *;rw [←this]
    --> s : ℝ;  this : s * s = π / g.a
    --> ⊢ (g.c * (s * s * s))⁻¹ * … = u (WithLp.toLp 2 x) * ∏ k, s⁻¹ * rexp (-g.a * (x k - g.X ↑k) ^ 2)
    simp only [Fin.prod_univ_three,Ga.f,ddf,Fin.sum_univ_three,mul_add,exp_add];/-> ⊢ (g.c * (s * s * s))⁻¹ * (u (WithLp.toLp 2 x) * (g.c * (rexp (-g.a * (x 0 - g.X ↑0) ^ 2) * rexp (-g.a * (x 1 - g.X ↑1) ^ 2) * rexp (-g.a * (x 2 - g.X ↑2) ^ 2)))) = u (WithLp.toLp 2 x) * (s⁻¹ * rexp (-g.a * (x 0 - g.X ↑0) ^ 2) * (s⁻¹ * rexp (-g.a * (x 1 - g.X ↑1) ^ 2)) * (s⁻¹ * rexp (-g.a * (x 2 - g.X ↑2) ^ 2))) -/ field_simp
  rw [E h.b.sq,E h.b,sum_congr rfl fun k _=>E (h.D k).b.sq,←mul_sum,(HI.sum univ fun k _=>(h.D k).b.sq.h g.n.i).eq (g.n.b.h (gri h h)) (fun x=>by simp only [gr,Fin.sum_univ_three];ring),ips _ g.f] at P
  --> P : 2 * g.a * ((g.I⁻¹ * ip g.f fun x => f x ^ 2) - (g.I⁻¹ * ip f g.f) ^ 2) ≤ g.I⁻¹ * ip g.f (gr f f)
  apply le_of_mul_le_mul_left _ (inv_pos.2 I)
  --> ⊢ g.I⁻¹ * (2 * g.a * ((ip g.f fun x => f x ^ 2) - ip f g.f ^ 2 / g.I)) ≤ g.I⁻¹ * ip g.f (gr f f)
  refine le_trans (le_of_eq ?_) P;/-> ⊢ … = 2 * g.a * ((g.I⁻¹ * ip g.f fun x => f x ^ 2) - (g.I⁻¹ * ip f g.f) ^ 2) -/ ring
abbrev Cf:=Fin 20→Space
def sl (ψ:Cf→ℝ) (i:Fin 20) (x:Cf) (y:Space):=ψ (update x i y)
lemma exw:∃w:Space→ℝ,HI w 1∧∀x,0≤w x:=⟨_,((HI.pi fun _:Fin 3=>gw1 one_pos 0).mp (PiLp.volume_preserving_ofLp (Fin 3))).c (fun _=>rfl) (by simp),fun _=>prod_nonneg fun _ _=>gw0 _ _ _⟩
def pw:=exw.choose
lemma pw1:HI pw 1:=exw.choose_spec.1
lemma pw0 (x):0≤pw x:=exw.choose_spec.2 x
lemma HI.sl {F:Cf→ℝ} {a} (h:HI F a) (i):HI (fun x:Cf=>(∫y,F (update x i y))*pw (x i)) a:=by
  simpa only [integral_mul_const,mul_one] using ((h.pr pw1).mp (swp i)).fub
def ki (ψ:Cf→ℝ) (i:Fin 20) (x:Cf):=∑k,fderiv ℝ ψ x (Pi.single i (ee k))^2
def Ki (ψ i):=∫x,ki ψ i x
section
variable {ψ:Cf→ℝ}
lemma kih (h:Ni ψ) (i):HI (ki ψ i) (Ki ψ i):=hi (integrable_finset_sum _ fun _ _=>(h.d _).sq)
lemma slc (c:HasCompactSupport ψ) (i x):HasCompactSupport (sl ψ i x):=c.comp_isClosedEmbedding (isClosedEmbedding_update x i)
lemma sln (h:Ni ψ) (c:HasCompactSupport ψ) (i x):Ni (sl ψ i x):=nic (h.s.comp (contDiff_update _ x i)) (slc c i x)
lemma sld (h:Ni ψ) (i x y k):D k (sl ψ i x) y=fderiv ℝ ψ (update x i y) (Pi.single i (ee k)):=by
  have:HasFDerivAt (sl ψ i x) _ y:=(h.df _).hasFDerivAt.comp y (hasFDerivAt_update x (i:=i) y)
  --> this : HasFDerivAt (sl ψ i x) (fderiv ℝ ψ (update x i y) ∘SL ContinuousLinearMap.pi (Pi.single i (ContinuousLinearMap.id ℝ Space))) y
  rw [D,this.fderiv,ContinuousLinearMap.comp_apply];congr 1;funext j
  --> j : Fin 20
  --> ⊢ (ContinuousLinearMap.pi (Pi.single i (ContinuousLinearMap.id ℝ Space))) (ee k) j = Pi.single i (ee k) j
  by_cases e:j=i <;> simp [e,Pi.single_apply]
lemma slk (h:Ni ψ) (i):HI (fun x=>KE (sl ψ i x)*pw (x i)) (Ki ψ i):=((kih h i).sl i).fn fun x=>by simp only [KE,gr,sld h,ki,pow_two]
lemma aene (i) (A:Cf→Space) (c:Continuous A) (u:∀x y,A (update x i y)=A x):∀ᵐ x:Cf,0<‖x i-A x‖:=by
  have a:∀ᵐ p:Cf×Space,p.2≠A p.1:=(Measure.ae_prod_iff_ae_ae (isOpen_ne_fun (by fun_prop) (by fun_prop)).measurableSet).2 (.of_forall fun x=>Measure.ae_ne volume (A x))
  filter_upwards [Measure.ae_ae_of_ae_prod ((swp i).quasiMeasurePreserving.ae a)] with x h
  --> x : Cf;  h : ∀ᵐ (y : Space), x i ≠ A (update x i y)
  obtain ⟨y,h⟩:=h.exists
  --> y : Space;  h : x i ≠ A (update x i y)
  simpa [u,sub_eq_zero] using h
lemma hardyN (h:Ni ψ) (s:HasCompactSupport ψ) (i) (A:Cf→Space) (c:Continuous A) (u:∀x y,A (update x i y)=A x):∃v,HI (fun x=>(‖x i-A x‖^2)⁻¹*ψ x^2) v∧v≤4*Ki ψ i:=by
  let F (n:ℕ) (x:Cf):=(‖x i-A x‖^2+1/(n+1))⁻¹*ψ x^2
  have I (n):Integrable (F n):=BC.i ⟨Continuous.inv₀ (by fun_prop) fun x=>by positivity,(0+1/(n+1))⁻¹,fun x=>by rw [norm_of_nonneg (by positivity)];gcongr;positivity⟩ h.sq
  have B (n):∫x,F n x≤4*Ki ψ i:=((hi (I n)).sl i).le ((slk h i).mul 4) fun x=>by
    --> n : ℕ;  x : Cf  ⊢ (∫ (y : Space), F n (update x i y)) * pw (x i) ≤ 4 * (KE (sl ψ i x) * pw (x i))
    rw [←mul_assoc];refine mul_le_mul_of_nonneg_right ?_ (pw0 _)
    --> ⊢ ∫ (y : Space), F n (update x i y) ≤ 4 * KE (sl ψ i x)
    simpa [F,u,ddn,sl] using hardy (sln h s i x) (slc s i x) (co (A x)) (η:=1/(n+1)) (by positivity)
  have T:∀ᵐ x,Filter.Tendsto (fun n=>F n x) .atTop (nhds ((‖x i-A x‖^2)⁻¹*ψ x^2)):=(aene i A c u).mono fun x p=>by
    --> x : Cf;  p : 0 < ‖x i - A x‖
    --> ⊢ Filter.Tendsto (fun n => F n x) Filter.atTop (nhds ((‖x i - A x‖ ^ 2)⁻¹ * ψ x ^ 2))
    simpa only [add_zero] using ((tendsto_one_div_add_atTop_nhds_zero_nat.const_add (‖x i-A x‖^2)).inv₀ (by positivity)).mul_const (ψ x^2)
  have m:=aestronglyMeasurable_of_tendsto_ae _ (fun n=>(I n).1) T
  --> m : AEStronglyMeasurable (fun x => (‖x i - A x‖ ^ 2)⁻¹ * ψ x ^ 2) volume
  have L:∫⁻x,ENNReal.ofReal ((‖x i-A x‖^2)⁻¹*ψ x^2)≤.ofReal (4*Ki ψ i):=by
    rw [←lintegral_congr_ae (T.mono fun x t=>(ENNReal.tendsto_ofReal t).liminf_eq)]
    --> ⊢ ∫⁻ (a : Cf), Filter.liminf (fun a_1 => ENNReal.ofReal (F a_1 a)) Filter.atTop ≤ ENNReal.ofReal (4 * Ki ψ i)
    refine (lintegral_liminf_le' fun n=>(I n).aemeasurable.ennreal_ofReal).trans (Filter.liminf_le_of_frequently_le' (.of_forall fun n=>?_))
    --> n : ℕ  ⊢ ∫⁻ (a : Cf), ENNReal.ofReal (F n a) ≤ ENNReal.ofReal (4 * Ki ψ i)
    rw [←ofReal_integral_eq_lintegral_ofReal (I n) (.of_forall fun x=>by dsimp [F];/-> x : Cf  ⊢ 0 ≤ (‖x i - A x‖ ^ 2 + 1 / (↑n + 1))⁻¹ * ψ x ^ 2 -/ positivity)]
    --> ⊢ ENNReal.ofReal (∫ (x : Cf), F n x) ≤ ENNReal.ofReal (4 * Ki ψ i)
    exact ENNReal.ofReal_le_ofReal (B n)
  have P:0≤ᵐ[volume] fun x=>(‖x i-A x‖^2)⁻¹*ψ x^2:=.of_forall fun x=>by dsimp;/-> x : Cf  ⊢ 0 ≤ (‖x i - A x‖ ^ 2)⁻¹ * ψ x ^ 2 -/ positivity
  refine ⟨_,hi ⟨m,(hasFiniteIntegral_iff_ofReal P).2 (L.trans_lt ENNReal.ofReal_lt_top)⟩,?_⟩
  --> ⊢ ∫ (x : Cf), (‖x i - A x‖ ^ 2)⁻¹ * ψ x ^ 2 ≤ 4 * Ki ψ i
  rw [integral_eq_lintegral_of_nonneg_ae P m]
  --> ⊢ (∫⁻ (a : Cf), ENNReal.ofReal ((‖a i - A a‖ ^ 2)⁻¹ * ψ a ^ 2)).toReal ≤ 4 * Ki ψ i
  exact ENNReal.toReal_le_of_le_ofReal (by unfold Ki ki;positivity) L
lemma pauli (h:Ni ψ) (N:HI (fun x=>ψ x^2) 1) (P:Pauli 10 ψ) {u} (b:BI u):∃E:Fin 20→ℝ,(∀i,HI (fun x=>ip (sl ψ i x) u^2*pw (x i)) (E i))∧∑i,E i≤2*ip u u:=by
  let F (p:Cf×Space):=ψ p.1*u p.2
  let G (i) (p:Cf×Space):=F (update p.1 i p.2,p.1 i)
  have FF:HI (fun p=>F p^2) (ip u u):=(N.pr (b.b.h b.i)).c (fun _=>by ring) (by ring)
  have m:MemLp F 2:=(memLp_two_iff_integrable_sq ((hi h.i).pr (hi b.i)).i.1).2 FF.i
  let E (i):=∫p,F p*G i p
  have FG (i):HI (fun p=>F p*G i p) (E i):=hi (m.integrable_mul (m.comp_measurePreserving (swp i)))
  refine ⟨E,fun i=>?_,?_⟩
  --> i : Fin 20  ⊢ HI (fun x => ip (sl ψ i x) u ^ 2 * pw (x i)) (E i)
  · have a:HI (fun x=>ψ x*u (x i)*ip (sl ψ i x) u) (E i):=(FG i).fub.fn fun x=>by
      --> x : Cf  ⊢ ∫ (y : Space), F (x, y) * G i (x, y) = ψ x * u (x i) * ip (sl ψ i x) u
      rw [ip,←integral_const_mul];congr 1;ext y;simp only [F,G,sl];/-> y : Space  ⊢ ψ x * u y * (ψ (update x i y) * u (x i)) = ψ x * u (x i) * (ψ (update x i y) * u y) -/ ring
    exact (a.sl i).fn fun x=>by simp only [ip,sl,Function.update_idem,Function.update_self,integral_mul_const,pow_two]
  --> ⊢ ∑ i, E i ≤ 2 * ip u u
  have K (s:Finset (Fin 20)) (c:s.card=10) (e:∀i∈s,∀j∈s,(i.val<10↔j.val<10)):∑i∈s,E i≤ ip u u:=by
    have GG (i) (a:i∈s) (j) (b:j∈s):HI (fun p=>G i p*G j p) ((if i=j then ip u u+E j else 0)-E j):=by
      by_cases q:i=j
      --> q : i = j
      · subst q;/-> b : i ∈ s  ⊢ HI (fun p => G i p * G i p) ((if i = i then ip u u + E i else 0) - E i) -/ exact (FF.mp (swp i)).c (fun _=>pow_two _) (by simp)
      --> q : ¬i = j
      refine (((FG j).mp (swp i)).mul (-1)).c (fun p=>?_) (by simp [q])
      --> p : (Fin (19 + 1) → Space) × Space
      --> ⊢ -1 * (F (update p.1 i p.2, p.1 i) * G j (update p.1 i p.2, p.1 i)) = G i p * G j p
      have:update (update p.1 i p.2) j (p.1 i)=update p.1 j p.2∘Equiv.swap i j:=by
        funext k;simp only [Function.comp,Function.update_apply,Equiv.swap_apply_def];/-> k : Fin (19 + 1)  ⊢ (if k = j then p.1 i else if k = i then p.2 else p.1 k) = if (if k = i then j else if k = j then i else k) = j then p.2 else p.1 (if k = i then j else if k = j then i else k) -/ grind
      simp only [G,F,this,P i j q (e i a j b),Function.update_of_ne (Ne.symm q)];/-> ⊢ -1 * (ψ (update p.1 i p.2) * u (p.1 i) * (-ψ (update p.1 j p.2) * u (p.1 j))) = ψ (update p.1 i p.2) * u (p.1 i) * (ψ (update p.1 j p.2) * u (p.1 j)) -/ ring
    have:=((FF.sub ((HI.sum s fun i _=>FG i).mul 2)).add (HI.sum s fun i a=>HI.sum s (GG i a))).pos fun p=>by
      --> p : Cf × Space  ⊢ 0 ≤ F p ^ 2 - 2 * ∑ i ∈ s, F p * G i p + ∑ i ∈ s, ∑ i_1 ∈ s, G i p * G i_1 p
      simp only [←mul_sum,←sum_mul];/-> ⊢ 0 ≤ F p ^ 2 - 2 * (F p * ∑ i ∈ s, G i p) + (∑ i ∈ s, G i p) * ∑ i ∈ s, G i p -/ linarith [sq_nonneg (F p-∑i∈s,G i p)]
    --> this : 0 ≤ ip u u - 2 * ∑ i ∈ s, E i + ∑ i ∈ s, ∑ i_1 ∈ s, ((if i = i_1 then ip u u + E i_1 else 0) - E i_1)
    simp [sum_add_distrib,c] at this;/-> this : 0 ≤ ip u u - 2 * ∑ i ∈ s, E i + (10 * ip u u + ∑ i ∈ s, E i - 10 * ∑ i ∈ s, E i) -/ linarith
  rw [←sum_filter_add_sum_filter_not univ fun i:Fin 20=>i.val<10,two_mul]
  --> ⊢ ∑ x with ↑x < 10, E x + ∑ x with ¬↑x < 10, E x ≤ ip u u + ip u u
  exact add_le_add (K _ (by decide) (by decide)) (K _ (by decide) (by decide))
end

structure FF:Prop where
  s0:((Numerics.«sz» (0 : ℕ)) = (Numerics.«off» (15 : ℕ))) 
  cp:(∀ «k» : ℕ, «k» < (15 : ℕ) → (∀ «i» : ℕ, «i» < (Numerics.«sz» ((1 : ℕ) + «k»)) → (∀ «j» : ℕ, «j» < (5 : ℕ) → ((Numerics.«gd» (0 : ℕ) ((Numerics.«off» «k») + «i») «j») = (Numerics.«gd» ((1 : ℕ) + «k») «i» … (the rest restates the numerics in Lean)
lemma ff:Facts→FF:=fun ⟨s0,cp,c1,c2,c3,s74,r0,rad,r19,r44,r45,s19,wp,pp,s16,de,three,tree,root,a1,a2,ps,no,lb,ub,_⟩=>⟨s0,cp,c1,c2,c3,s74,r0,rad,r19,r44,r45,s19,wp,pp,s16,de,three,tree,root,a1,a2,ps,no,lb,ub⟩
open Numerics
def G (s i:ℕ):Ga:=⟨gc s i,ga s i,gx s i,exp_pos _⟩
def Fm (s:ℕ) (x:Space):=∑i∈range (sz s),(G s i).f x
def Rd (s:ℕ) (r:ℝ):=∑i∈range (sz s),gc s i*exp (-ga s i*r^2)
lemma gap (s i):0< ga s i:=exp_pos _
def Cell (i:ℕ) (r:ℝ):Prop:=0< r∧(i< sz 74→ r≤ rr i)∧(i≠0→ rr (i-1)≤ r)
lemma cell {r:ℝ} (p:0< r):∃i< sz 74+1,Cell i r:=by
  classical
  have e:∃i,i< sz 74→ r≤ rr i:=⟨sz 74,by simp⟩
  refine ⟨Nat.find e,Nat.lt_succ_of_le (Nat.find_min' e (by simp)),p,Nat.find_spec e,fun h=>?_⟩
  --> h : Nat.find e ≠ 0  ⊢ rr (Nat.find e - 1) ≤ r
  have:=Nat.find_min e (Nat.sub_one_lt h);/-> this : ¬(Nat.find e - 1 < sz 74 → r ≤ rr (Nat.find e - 1)) -/ exact (not_le.1 fun k=>this fun _=>k).le
lemma rrp (i):0< rr i:=exp_pos _
section
variable {i:ℕ} {r:ℝ} (h:Cell i r)
include h
lemma clw (c) {a} (p:0< a):lw c a i≤ c*exp (-a*r^2):=by
  have r0:=h.1;have:=rrp (i-1)
  --> r0 : 0 < r;  this : 0 < rr (i - 1)
  conv_rhs=>rw [show c=max c 0+min c 0 by simp,add_mul]
  --> ⊢ lw c a i ≤ max c 0 * rexp (-a * r ^ 2) + min c 0 * rexp (-a * r ^ 2)
  apply add_le_add
  --> ⊢ lo (max c 0) a i ≤ max c 0 * rexp (-a * r ^ 2)
  · unfold lo;split_ifs with k
    --> k : i < sz 74  ⊢ max c 0 * rexp (-a * rr i ^ 2) ≤ max c 0 * rexp (-a * r ^ 2)
    · have:=h.2.1 k;simp only [neg_mul];/-> this : r ≤ rr i  ⊢ max c 0 * rexp (-(a * rr i ^ 2)) ≤ max c 0 * rexp (-(a * r ^ 2)) -/ gcongr
    --> k : ¬i < sz 74  ⊢ 0 ≤ max c 0 * rexp (-a * r ^ 2)
    · positivity
  --> ⊢ up (min c 0) a i ≤ min c 0 * rexp (-a * r ^ 2)
  · unfold up;split_ifs with k
    --> k : i = 0  ⊢ min c 0 ≤ min c 0 * rexp (-a * r ^ 2)
    · nlinarith [min_le_right c 0,exp_le_one_iff.2 (show -a*r^2≤0 by nlinarith [sq_nonneg r])]
    --> k : ¬i = 0  ⊢ min c 0 * rexp (-a * rr (i - 1) ^ 2) ≤ min c 0 * rexp (-a * r ^ 2)
    · have:=h.2.2 k;apply mul_le_mul_of_nonpos_left _ (min_le_right _ _);simp only [neg_mul];/-> this : rr (i - 1) ≤ r  ⊢ rexp (-(a * r ^ 2)) ≤ rexp (-(a * rr (i - 1) ^ 2)) -/ gcongr
lemma cS (s t):lS s t i≤ t*Rd s r:=by
  rw [Rd,mul_sum];/-> ⊢ lS s t i ≤ ∑ i ∈ range (sz s), t * (gc s i * rexp (-ga s i * r ^ 2)) -/ exact sum_le_sum fun j _=>(clw h _ (gap _ _)).trans_eq (by ring)
lemma cP (s u t):lP s u t i≤ t*(Rd s r*Rd u r):=by
  rw [Rd,Rd,sum_mul_sum];simp only [mul_sum]
  --> ⊢ lP s u t i ≤ ∑ x ∈ range (sz s), ∑ i ∈ range (sz u), t * (gc s x * rexp (-ga s x * r ^ 2) * (gc u i * rexp (-ga u i * r ^ 2)))
  exact sum_le_sum fun j _=>sum_le_sum fun l _=>(clw h _ (add_pos (gap _ _) (gap _ _))).trans_eq (by rw [neg_add,add_mul,exp_add];/-> j : ℕ;  x✝¹ : j ∈ range (sz s);  l : ℕ;  x✝ : l ∈ range (sz u)  ⊢ t * gc s j * gc u l * (rexp (-ga s j * r ^ 2) * rexp (-ga u l * r ^ 2)) = t * (gc s j * rexp (-ga s j * r ^ 2) * (gc u l * rexp (-ga u l * r ^ 2))) -/ ring)
lemma cih:0≤ ih i∧ih i≤1/r:=by
  have:=h.1;have:=rrp i
  --> this✝ : 0 < r;  this : 0 < rr i
  unfold ih;split_ifs with k
  --> k : i < sz 74  ⊢ 0 ≤ 1 / rr i ∧ 1 / rr i ≤ 1 / r
  · exact ⟨by positivity,by gcongr;/-> ⊢ r ≤ rr i -/ exact h.2.1 k⟩
  --> k : ¬i < sz 74  ⊢ 0 ≤ 0 ∧ 0 ≤ 1 / r
  · exact ⟨le_rfl,by positivity⟩
lemma ccl {e z:ℝ} (a:0≤ e) (b:0≤ z) (c:z*rr 0≤ e) (d:0< sz 74):cl e z i≤ e*(r^2)⁻¹-z/r:=by
  have:=h.1;have:=rrp (i-1)
  --> this✝ : 0 < r;  this : 0 < rr (i - 1)
  unfold cl;split_ifs with k
  --> k : i = 0  ⊢ 0 ≤ e * (r ^ 2)⁻¹ - z / r
  · subst k;have:=h.2.1 d;rw [sub_nonneg];field_simp;/-> h : Cell 0 r;  this✝ : 0 < rr (0 - 1);  this : r ≤ rr 0  ⊢ z * r ≤ e -/ nlinarith
  --> k : ¬i = 0  ⊢ e * ih i ^ 2 - z / rr (i - 1) ≤ e * (r ^ 2)⁻¹ - z / r
  · have:=h.2.2 k;gcongr;/-> this : rr (i - 1) ≤ r  ⊢ ih i ^ 2 ≤ (r ^ 2)⁻¹ -/ simpa using pow_le_pow_left₀ (cih h).1 (cih h).2 2
end
def Box (n:ℕ) (x:ℕ→ℝ):Prop:=∀k<3,bl n k≤ x k∧x k≤ bh n k
lemma lin1 (c a l h m s:ℝ) (u:l≤ s) (v:s≤ h):
    c*exp (-a*(if 0≤ c then m else l))+c*exp (-a*(if 0≤ c then m else l))*(if 0≤ c then -a else cho a (max (h-(if 0≤ c then m else l)) 1e-30))*(s-(if 0≤ c then m else l))≤ c*exp (-a*s):=by
  have e (p):exp (-a*s)=exp (-a*p)*exp (-a*(s-p)):=by rw [←exp_add];congr 1;/-> ⊢ -a * s = -a * p + -a * (s - p) -/ ring
  split_ifs with k
  --> k : 0 ≤ c  ⊢ c * rexp (-a * m) + c * rexp (-a * m) * -a * (s - m) ≤ c * rexp (-a * s)
  · rw [e m];/-> ⊢ c * rexp (-a * m) + c * rexp (-a * m) * -a * (s - m) ≤ c * (rexp (-a * m) * rexp (-a * (s - m))) -/ linarith [mul_le_mul_of_nonneg_left (add_one_le_exp (-a*(s-m))) (mul_nonneg k (exp_pos (-a*m)).le)]
  --> k : ¬0 ≤ c
  --> ⊢ c * rexp (-a * l) + c * rexp (-a * l) * cho a (max (h - l) 1e-30) * (s - l) ≤ c * rexp (-a * s)
  · have p:0< max (h-l) 1e-30:=by positivity
    have q:=le_max_left (h-l) 1e-30
    --> q : h - l ≤ max (h - l) 1e-30
    generalize max (h-l) 1e-30=w at *
    --> w : ℝ;  p : 0 < w;  q : h - l ≤ w
    --> ⊢ c * rexp (-a * l) + c * rexp (-a * l) * cho a w * (s - l) ≤ c * rexp (-a * s)
    have z:=convexOn_exp.2 (Set.mem_univ 0) (Set.mem_univ (-a*w)) (sub_nonneg.2 ((div_le_one p).2 (show s-l≤ w by linarith))) (div_nonneg (sub_nonneg.2 u) p.le) (by ring)
    --> z : rexp ((1 - (s - l) / w) • 0 + ((s - l) / w) • (-a * w)) ≤ (1 - (s - l) / w) • rexp 0 + ((s - l) / w) • rexp (-a * w)
    simp only [smul_eq_mul,mul_zero,zero_add,exp_zero] at z
    --> z : rexp ((s - l) / w * (-a * w)) ≤ (1 - (s - l) / w) * 1 + (s - l) / w * rexp (-a * w)
    rw [show (s-l)/w*(-a*w)= -a*(s-l) by field_simp] at z
    --> z : rexp (-a * (s - l)) ≤ (1 - (s - l) / w) * 1 + (s - l) / w * rexp (-a * w)
    have y:=mul_le_mul_of_nonpos_left z (mul_nonpos_of_nonpos_of_nonneg (not_le.1 k).le (exp_pos (-a*l)).le)
    --> y : c * rexp (-a * l) * ((1 - (s - l) / w) * 1 + (s - l) / w * rexp (-a * w)) ≤ c * rexp (-a * l) * rexp (-a * (s - l))
    rw [e l,cho];/-> ⊢ c * rexp (-a * l) + c * rexp (-a * l) * ((rexp (-a * w) - 1) / w) * (s - l) ≤ c * (rexp (-a * l) * rexp (-a * (s - l))) -/ linear_combination y
def F3 (t:ℕ) (x:ℕ→ℝ):=kc t+∑i∈range (cn t),fc t i*exp (-fa t i*dd x (fx t i))
lemma leafok {n x} (h:Box n x) (t):leaf n t≤ F3 t x:=by
  have Q (v b p:ℕ→ℝ):(∑i∈range (cn t),(v i+b i*(dm n t i-p i)))+∑k∈range 3,qm (∑i∈range (cn t),b i) (2*∑i∈range (cn t),b i*((bl n k+bh n k)/2-fx t i k)) ((bh n k-bl n k)/2)≤∑i∈range (cn t),(v i+b i*(dd x (fx t i)-p i)):=by
    have q (b g h y:ℝ) (l:|y|≤ h):qm b g h≤ b*y^2+g*y:=by
      have:y^2≤ h^2:=sq_le_sq' (abs_le.1 l).1 (abs_le.1 l).2
      have z:=neg_abs_le (g*y);rw [abs_mul] at z
      --> z : -(|g| * |y|) ≤ g * y
      unfold qm;/-> ⊢ min b 0 * h ^ 2 - |g| * h ≤ b * y ^ 2 + g * y -/ nlinarith [min_le_left b 0,min_le_right b 0,sq_nonneg y,abs_nonneg g]
    refine (add_le_add le_rfl (sum_le_sum fun k m=>q _ _ _ (x k-(bl n k+bh n k)/2) (by have:=h k (mem_range.1 m);rw [abs_le];constructor <;> linarith))).trans_eq ?_
    --> ⊢ … + ∑ i ∈ range 3, ((∑ i ∈ range (cn t), b i) * (x i - (bl n i + bh n i) / 2) ^ 2 + (2 * ∑ i_1 ∈ range (cn t), b i_1 * ((bl n i + bh n i) / 2 - fx t i_1 i)) * (x i - (bl n i + bh n i) / 2)) = …
    simp only [mul_sum,sum_mul,←sum_add_distrib];rw [sum_comm,←sum_add_distrib]
    --> ⊢ ∑ x_1 ∈ range (cn t), (v x_1 + b x_1 * (dm n t x_1 - p x_1) + ∑ x_2 ∈ range 3, (b x_1 * (x x_2 - (bl n x_2 + bh n x_2) / 2) ^ 2 + 2 * (b x_1 * ((bl n x_2 + bh n x_2) / 2 - fx t x_1 x_2)) * (x x_2 - (bl n x_2 + bh n x_2) / 2))) = …
    refine sum_congr rfl fun i _=>?_
    --> i : ℕ;  x✝ : i ∈ range (cn t)
    --> ⊢ v i + b i * (dm n t i - p i) + ∑ x_1 ∈ range 3, (b i * (x x_1 - (bl n x_1 + bh n x_1) / 2) ^ 2 + 2 * (b i * ((bl n x_1 + bh n x_1) / 2 - fx t i x_1)) * (x x_1 - (bl n x_1 + bh n x_1) / 2)) = v i + b i * (dd x (fx t i) - p i)
    simp only [dm,dd,sum_range_succ,sum_range_zero];ring
  unfold leaf F3;dsimp only;rw [add_assoc]
  refine add_le_add le_rfl ((Q _ _ _).trans (sum_le_sum fun i _=>lin1 _ _ _ _ _ _ ?_ ?_)) <;> refine sum_le_sum fun k m=>?_ <;> have:=h k (mem_range.1 m) <;> rw [sq_le_sq] <;> clear Q <;> grind
lemma f3 (F:FF) (t) (l:t<6) (x):0≤ F3 t x:=by
  have T (d):∀n,sz 75-n=d→n< sz 75→Box n x→0≤ F3 (ty n) x:=by
    induction d using Nat.strong_induction_on with | _ d I=>
    --> I : ∀ m < d, ∀ (n : ℕ), sz 75 - n = m → n < sz 75 → Box n x → 0 ≤ F3 (ty n) x
    intro n e l b
    --> n : ℕ;  e : sz 75 - n = d;  l : n < sz 75;  b : Box n x
    rcases F.tree n l with h|⟨a,c,u,v,w,z⟩
    --> h : ch n = 0 ∧ 0 ≤ leaf n (ty n)
    · exact h.2.trans (leafok b _)
    --> a : n < ch n;  c : ch n + 1 < sz 75;  u : ty (ch n) = ty n;  v : ty (ch n + 1) = ty n
    --> w : bl (ch n + 1) (ax n) ≤ bh (ch n) (ax n)
    --> z : ∀ k < 3, bl (ch n) k ≤ bl n k ∧ bh n k ≤ bh (ch n + 1) k ∧ (k = ax n ∨ bh n k ≤ bh (ch n) k ∧ bl (ch n + 1) k ≤ bl n k)
    by_cases s:x (ax n)≤ bh (ch n) (ax n)
    --> s : x (ax n) ≤ bh (ch n) (ax n)
    · rw [←u];/-> ⊢ 0 ≤ F3 (ty (ch n)) x -/ exact I _ (by omega) _ rfl (by omega) fun k m=>by have:=z k m;have:=b k m;clear I z;/-> k : ℕ;  m : k < 3;  this✝ : bl (ch n) k ≤ bl n k ∧ bh n k ≤ bh (ch n + 1) k ∧ (k = ax n ∨ bh n k ≤ bh (ch n) k ∧ bl (ch n + 1) k ≤ bl n k);  this : bl n k ≤ x k ∧ x k ≤ bh n k  ⊢ bl (ch n) k ≤ x k ∧ x k ≤ bh (ch n) k -/ grind
    --> s : ¬x (ax n) ≤ bh (ch n) (ax n)
    · rw [←v];/-> ⊢ 0 ≤ F3 (ty (ch n + 1)) x -/ exact I _ (by omega) _ rfl c fun k m=>by have:=z k m;have:=b k m;clear I z;/-> k : ℕ;  m : k < 3;  this✝ : bl (ch n) k ≤ bl n k ∧ bh n k ≤ bh (ch n + 1) k ∧ (k = ax n ∨ bh n k ≤ bh (ch n) k ∧ bl (ch n + 1) k ≤ bl n k);  this : bl n k ≤ x k ∧ x k ≤ bh n k  ⊢ bl (ch n + 1) k ≤ x k ∧ x k ≤ bh (ch n + 1) k -/ grind
  obtain ⟨a,b,c,d⟩:=F.root t l
  --> a : t < sz 75;  b : ty t = t
  --> c : ∀ i < cn t, ∀ k < 3, bl t k + 10000 ≤ fx t i k ∧ fx t i k + 10000 ≤ bh t k
  --> d : 0 ≤ kc t + ∑ i ∈ range (cn t), min (fc t i) 0 * rexp (-fa t i * 100000000)
  by_cases h:Box t x
  --> h : Box t x
  · exact b ▸ T _ t rfl a h
  --> h : ¬Box t x
  simp only [Box,not_forall,not_and_or,not_le] at h
  --> h : ∃ x_1, ∃ (_ : x_1 < 3), x x_1 < bl t x_1 ∨ bh t x_1 < x x_1
  obtain ⟨k,m,h⟩:=h
  --> k : ℕ;  m : k < 3;  h : x k < bl t k ∨ bh t k < x k
  refine d.trans (add_le_add le_rfl (sum_le_sum fun i n=>?_))
  --> i : ℕ;  n : i ∈ range (cn t)
  --> ⊢ min (fc t i) 0 * rexp (-fa t i * 100000000) ≤ fc t i * rexp (-fa t i * dd x (fx t i))
  have u:=c i (mem_range.1 n) k m
  --> u : bl t k + 10000 ≤ fx t i k ∧ fx t i k + 10000 ≤ bh t k
  have v:100000000≤ dd x (fx t i):=le_trans (by rcases h with h|h <;> nlinarith) (single_le_sum (f:=fun k=>(x k-fx t i k)^2) (fun _ _=>sq_nonneg _) (mem_range.2 m))
  have p:0< fa t i:=by unfold fa ga;/-> ⊢ 0 < if t < 4 then if i < 54 then rexp (gd (20 + 6 * t + i / 9) (i % 9 / 3) 1) + rexp (gd (20 + 6 * t + i / 9) (i % 9 % 3) 1) else rexp (gd 0 0 1) else if t = 4 then rexp (gd 17 i 1) else if i < sz 0 then rexp (gd 0 i 1) else rexp (gd 17 (i - sz 0) 1) -/ split_ifs <;> positivity
  exact (mul_le_mul_of_nonpos_left (exp_le_exp.2 (by nlinarith)) (min_le_right _ _)).trans (mul_le_mul_of_nonneg_right (min_le_left _ _) (exp_pos _).le)
lemma f34 (F:FF) (x):∑i∈range (sz 16),(G 17 i).f x≤1:=by
  have:=f3 F 4 (by simp) (co x)
  --> this : 0 ≤ F3 4 (co x)
  simpa [F3,kc,cn,fc,fa,fx,dd,Ga.f,G] using this
lemma f35 (F:FF) (x):0≤ cs 8+(Fm 0 x+∑i∈range (sz 16),0.4988*2*ga 17 i*(G 17 i).f x):=by
  refine (f3 F 5 (by simp) (co x)).trans_eq ?_
  --> ⊢ F3 5 (co x) = cs 8 + (Fm 0 x + ∑ i ∈ range (sz 16), 0.4988 * 2 * ga 17 i * (G 17 i).f x)
  rw [F3,show cn 5=sz 0+sz 16 from rfl,sum_range_add,Fm];congr 2 <;> try ext
  --> ⊢ ∑ x_1 ∈ range (sz 0), fc 5 x_1 * rexp (-fa 5 x_1 * dd (co x) (fx 5 x_1)) = ∑ i ∈ range (sz 0), (G 0 i).f x
  · exact sum_congr rfl fun i m=>by simp [fc,fa,fx,dd,Ga.f,G,mem_range.1 m]
  --> ⊢ ∑ x_1 ∈ range (sz 16), fc 5 (sz 0 + x_1) * rexp (-fa 5 (sz 0 + x_1) * dd (co x) (fx 5 (sz 0 + x_1))) = …
  · simp [fc,fa,fx,dd,Ga.f,G,mul_assoc]
lemma f30 (F:FF) (k) (l:k<4) (x):∑a∈range 6,Fm (20+6*k+a) x^2≤1:=by
  have h:=f3 F k (by omega) (co x)
  --> h : 0 ≤ F3 k (co x)
  rw [F3,cn,if_pos l,kc,if_pos (by omega),sum_congr rfl (g:=fun i=> -((G (20+6*k+i/9) (i%9/3)).m (G (20+6*k+i/9) (i%9%3))).f x) fun i m=>by simp [fc,fa,fx,l,mem_range.1 m,Ga.f,Ga.m,G,dd,mc]] at h
  --> h : 0 ≤ 1 + ∑ i ∈ range 54, -((G (20 + 6 * k + i / 9) (i % 9 / 3)).m (G (20 + 6 * k + i / 9) (i % 9 % 3))).f x
  rw [sum_congr rfl fun a m=>by rw [Fm,F.three k l a (mem_range.1 m)]]
  --> ⊢ ∑ a ∈ range 6, (∑ i ∈ range 3, (G (20 + 6 * k + a) i).f x) ^ 2 ≤ 1
  simp only [mf,sum_range_succ,sum_range_zero,Nat.reduceDiv,Nat.reduceMod] at h ⊢;linarith
lemma volp {a} (p:0< a):0< vol a:=by unfold vol;positivity
lemma rkhs (s) {a w:ℝ} (p:0< a) (q:0< w) (l:∀i< sz s,ga s i<2*a) (x:Cf) (c:Fin 20→ℝ):
    (∑i,c i*Fm s (x i))-RN s a/(2*w)≤ w/2*∑i,∑j,c i*c j*exp (-a*‖x i-x j‖^2):=by
  let g (i):Ga:=⟨c i,2*a,co (x i),by positivity⟩
  have sp (j:Fin (sz s)):0< se a (ga s j):=div_pos (by have:=gap s j;positivity) (sub_pos.2 (l j j.2))
  let h (j:Fin (sz s)):Ga:=⟨gc s j/vol (2*a+se a (ga s j)),_,gx s j,sp j⟩
  have v:=volp (show 0<2*a+2*a by positivity)
  --> v : 0 < vol (2 * a + 2 * a)
  have A (i j):((g i).m (g j)).I=vol (2*a+2*a)*(c i*c j*exp (-a*‖x i-x j‖^2)):=by
    simp only [Ga.I,Ga.m,g,ddn];rw [show 2*a*(2*a)/(2*a+2*a)=a by field_simp;ring];/-> ⊢ c i * c j * rexp (-a * ‖x i - x j‖ ^ 2) * vol (2 * a + 2 * a) = … -/ ring
  have B (i):∑j,((g i).m (h j)).I=c i*Fm s (x i):=by
    rw [Fm,sum_range,mul_sum];refine sum_congr rfl fun j _=>?_
    --> j : Fin (sz s);  x✝ : j ∈ univ  ⊢ ((g i).m (h j)).I = c i * (G s ↑j).f (x i)
    have u:0<2*a+se a (ga s j):=by linarith [sp j]
    have:=volp u;have:=sub_pos.2 (l j j.2)
    --> this✝ : 0 < vol (2 * a + se a (ga s ↑j));  this : 0 < 2 * a - ga s ↑j
    simp only [Ga.I,Ga.m,g,h,Ga.f,G];rw [show 2*a*se a (ga s j)/(2*a+se a (ga s j))=ga s j by rw [div_eq_iff u.ne',se];field_simp;ring];/-> ⊢ c i * (gc s ↑j / vol (2 * a + se a (ga s ↑j))) * rexp (-ga s ↑j * dd (co (x i)) (gx s ↑j)) * vol (2 * a + se a (ga s ↑j)) = c i * (gc s ↑j * rexp (-ga s ↑j * dd (co (x i)) (gx s ↑j))) -/ field_simp
  have C:RN s a=vol (2*a+2*a)*∑i,∑j,((h i).m (h j)).I:=by simp only [RN,sum_range (n:=sz s)];/-> ⊢ vo (2 * a + 2 * a) * ∑ i, ∑ i_1, mc (gc s ↑i / vo (2 * a + se a (ga s ↑i))) (se a (ga s ↑i)) (gc s ↑i_1 / vo (2 * a + se a (ga s ↑i_1))) (se a (ga s ↑i_1)) (∑ z ∈ range 3, (gx s (↑i) z - gx s (↑i_1) z) ^ 2) * vo (se a (ga s ↑i) + se a (ga s ↑i_1)) = … -/ rfl
  have H {n m} (g:Fin n→Ga) (h:Fin m→Ga):=HI.sum univ fun i _=>HI.sum univ fun j _=>(g i).hh (h j)
  --> H : ∀ {n m : ℕ} (g : Fin n → Ga) (h : Fin m → Ga), HI (fun x => ∑ i, ∑ i_1, (g i).f x * (h i_1).f x) (∑ i, ∑ i_1, ((g i).m (h i_1)).I)
  generalize vol (2*a+2*a)=V at *
  --> V : ℝ;  v : 0 < V
  --> A : ∀ (i j : Fin 20), ((g i).m (g j)).I = V * (c i * c j * rexp (-a * ‖x i - x j‖ ^ 2))
  --> C : RN s a = V * ∑ i, ∑ j, ((h i).m (h j)).I
  have K:=((((H g g).mul (w^2)).sub ((H g h).mul (2*w*V))).add ((H h h).mul (V^2))).pos fun z=>by
    --> z : Space
    --> ⊢ 0 ≤ w ^ 2 * ∑ i, ∑ i_1, (g i).f z * (g i_1).f z - 2 * w * V * ∑ i, ∑ i_1, (g i).f z * (h i_1).f z + V ^ 2 * ∑ i, ∑ i_1, (h i).f z * (h i_1).f z
    simp only [←sum_mul_sum];/-> ⊢ 0 ≤ w ^ 2 * ((∑ i, (g i).f z) * ∑ i, (g i).f z) - 2 * w * V * ((∑ i, (g i).f z) * ∑ j, (h j).f z) + V ^ 2 * ((∑ j, (h j).f z) * ∑ j, (h j).f z) -/ linarith [sq_nonneg (w*(∑i,(g i).f z)-V*∑i,(h i).f z)]
  --> K : 0 ≤ w ^ 2 * ∑ i, ∑ i_1, ((g i).m (g i_1)).I - 2 * w * V * ∑ i, ∑ i_1, ((g i).m (h i_1)).I + V ^ 2 * ∑ i, ∑ i_1, ((h i).m (h i_1)).I
  simp only [A,B,←mul_sum] at K
  --> K : 0 ≤ w ^ 2 * (V * ∑ i, ∑ i_1, c i * c i_1 * rexp (-a * ‖x i - x i_1‖ ^ 2)) - 2 * w * V * ∑ x_1, c x_1 * Fm s (x x_1) + …
  rw [C,sub_le_comm,le_div_iff₀ (by positivity)];apply le_of_mul_le_mul_left _ v;/-> ⊢ V * ((∑ i, c i * Fm s (x i) - …) * (2 * w)) ≤ V * (V * ∑ i, ∑ j, ((h i).m (h j)).I) -/ linarith
def NR (a:ℕ):Space:=!₂[nu a 0/1000,nu a 1/1000,nu a 2/1000]
lemma nrd (x a):dd (co x) (fun k=>nu a k/1000)=‖x-NR a‖^2:=by rw [←ddn,ddc,ddc];/-> ⊢ (x.ofLp 0 - nu a 0 / 1000) ^ 2 + (x.ofLp 1 - nu a 1 / 1000) ^ 2 + (x.ofLp 2 - nu a 2 / 1000) ^ 2 = (x.ofLp 0 - co (NR a) 0) ^ 2 + (x.ofLp 1 - co (NR a) 1) ^ 2 + (x.ofLp 2 - co (NR a) 2) ^ 2 -/ rfl
lemma fr {s a} (h:∀i< sz s,∀j<3,gd s i (2+j)=nu a j) (x):Fm s x=Rd s ‖x-NR a‖:=sum_congr rfl fun i m=>by
  --> ⊢ (G s i).f x = gc s i * rexp (-ga s i * ‖x - NR a‖ ^ 2)
  have k:=h i (mem_range.1 m)
  --> k : ∀ j < 3, gd s i (2 + j) = nu a j
  simp only [←nrd,Ga.f,G,ddc,gx,k 0 (by simp),k 1 (by simp),k 2 (by simp)]
lemma nuc:nuclei=(List.range 6).map fun a=>(ZZ a,NR a):=by norm_num [nuclei,List.range_succ,ZZ,NR,nu]
lemma zz (a):0≤ ZZ a∧ZZ a≤6:=by unfold ZZ;/-> ⊢ 0 ≤ ↑(if a < 2 then 6 else if a < 4 then 3 else 1) ∧ ↑(if a < 2 then 6 else if a < 4 then 3 else 1) ≤ 6 -/ split_ifs <;> norm_num
abbrev Mo:=molecule 20 10 nuclei
lemma pot (x):Mo.potential x=(∑i,∑j∈Iio i,1/‖x i-x j‖)-(∑i,∑a∈range 6,ZZ a/‖x i-NR a‖)+EN:=by
  show _+_=_;congr 1
  --> ⊢ coulomb nuclei x = ∑ i, ∑ j < i, 1 / ‖x i - x j‖ - ∑ i, ∑ a ∈ range 6, ZZ a / ‖x i - NR a‖
  · rw [coulomb,sum_sub_distrib,nuc];/-> ⊢ ∑ x_1, ∑ j < x_1, 1 / ‖x x_1 - x j‖ - ∑ x_1, (List.map (fun n => n.1 / ‖x x_1 - n.2‖) (List.map (fun a => (ZZ a, NR a)) (List.range 6))).sum = … -/ rfl
  --> ⊢ nuclearRepulsion nuclei = EN
  · have this (a b):√(∑k∈range 3,(nu b k/1000-nu a k/1000)^2)=‖NR b-NR a‖:=by
      rw [←sqrt_sq (norm_nonneg _),←nrd,ddc];/-> ⊢ … = √(((NR b).ofLp 0 - nu a 0 / 1000) ^ 2 + ((NR b).ofLp 1 - nu a 1 / 1000) ^ 2 + ((NR b).ofLp 2 - nu a 2 / 1000) ^ 2) -/ simp [sum_range_succ,NR]
    simp only [EN,this,nuc];simp [List.range_succ,nuclearRepulsion,sum_range_succ];ring
lemma half (f:Fin 20→Fin 20→ℝ) (s:∀i j,f i j=f j i):∑i,∑j,f i j=2*(∑i,∑j∈Iio i,f i j)+∑i,f i i := …  -- left out, as it's much like another proof
lemma c190 (c:ℝ):∑i:Fin 20,∑_j∈Iio i,c=190*c:=by simp only [sum_const,Fin.card_Iio];simp [Fin.sum_univ_succ];ring
lemma potlo (F:FF) (x:Cf) (u:∀i,∀j∈Iio i,0<‖x i-x j‖) (v:∀i a,0<‖x i-NR a‖):
    EN-EK+∑i,(Fm 0 (x i)-0.00005*∑a∈range 6,(‖x i-NR a‖^2)⁻¹)≤ Mo.potential x:=by
  let E (k):=∑i,∑j∈Iio i,exp (-ga 19 k*‖x i-x j‖^2)
  have A:(∑k∈range (9+4),gc 19 k*E k)≤(∑i,∑j∈Iio i,1/‖x i-x j‖)+190*cs 10:=by
    simp only [←c190,←sum_add_distrib,E,mul_sum];rw [sum_comm];refine sum_le_sum fun i _=>?_
    --> i : Fin 20;  x✝ : i ∈ univ
    --> ⊢ ∑ x_1 ∈ range (9 + 4), ∑ i_1 < i, gc 19 x_1 * rexp (-ga 19 x_1 * ‖x i - x i_1‖ ^ 2) ≤ ∑ x_1 < i, (1 / ‖x i - x x_1‖ + cs 10)
    rw [sum_comm];refine sum_le_sum fun j m=>?_
    --> j : Fin 20;  m : j ∈ Iio i
    --> ⊢ ∑ x_1 ∈ range (9 + 4), gc 19 x_1 * rexp (-ga 19 x_1 * ‖x i - x j‖ ^ 2) ≤ 1 / ‖x i - x j‖ + cs 10
    obtain ⟨n,l,c⟩:=cell (u i j m)
    --> n : ℕ;  l : n < sz 74 + 1;  c : Cell n ‖x i - x j‖
    have:=cS c 19 (-1);rw [Rd,F.s19] at this;/-> this : lS 19 (-1) n ≤ -1 * ∑ i_1 ∈ range 13, gc 19 i_1 * rexp (-ga 19 i_1 * ‖x i - x j‖ ^ 2) -/ linarith [F.r19 n l,(cih c).2]
  have B:=sum_le_sum (s:=range 9) fun k m=>show (∑i,Fm (1+k) (x i))-(10*gc 19 k+RN (1+k) (ga 19 k)/(2*gc 19 k))≤ gc 19 k*E k by
    have l:=mem_range.1 m
    --> l : k < 9
    have:=rkhs _ (gap 19 k) (F.wp k (by omega)) (F.a1 k l) x fun _=>1
    --> this : ∑ i, 1 * Fm (1 + k) (x i) - RN (1 + k) (ga 19 k) / (2 * gc 19 k) ≤ gc 19 k / 2 * ∑ i, ∑ j, 1 * 1 * rexp (-ga 19 k * ‖x i - x j‖ ^ 2)
    rw [half _ fun i j=>by rw [norm_sub_rev]] at this
    --> this : … ≤ gc 19 k / 2 * (2 * ∑ i, ∑ j < i, … + ∑ i, 1 * 1 * rexp (-ga 19 k * ‖x i - x i‖ ^ 2))
    simp [E] at this ⊢;/-> this : ∑ x_1, Fm (1 + k) (x x_1) ≤ gc 19 k / 2 * (2 * ∑ x_1, ∑ x_2 < x_1, rexp (-(ga 19 k * ‖x x_1 - x x_2‖ ^ 2)) + 20) + …  ⊢ ∑ i, Fm (1 + k) (x i) ≤ gc 19 k * ∑ x_1, ∑ x_2 < x_1, rexp (-(ga 19 k * ‖x x_1 - x x_2‖ ^ 2)) + … -/ linarith
  --> B : ∑ i ∈ range 9, (∑ i_1, Fm (1 + i) (x i_1) - (10 * gc 19 i + RN (1 + i) (ga 19 i) / (2 * gc 19 i))) ≤ ∑ i ∈ range 9, gc 19 i * E i
  let W (k a y):=Fm (20+6*k+a) y*Fm (50+6*k+a) y-gc 19 (9+k)/2*(Fm (20+6*k+a) y*Fm (20+6*k+a) y)
  have C:=sum_le_sum (s:=range 4) fun k m=>show ∑a∈range 6,((∑i,W k a (x i))-RN (50+6*k+a) (ga 19 (9+k))/(2*gc 19 (9+k)))≤ gc 19 (9+k)*E (9+k) by
    have l:=mem_range.1 m
    --> l : k < 4
    have w:=F.wp (9+k) (by omega)
    --> w : 0 < gc 19 (9 + k)
    trans ∑a∈range 6,gc 19 (9+k)*∑i,∑j∈Iio i,Fm (20+6*k+a) (x i)*Fm (20+6*k+a) (x j)*exp (-ga 19 (9+k)*‖x i-x j‖^2)
    --> ⊢ … ≤ ∑ a ∈ range 6, gc 19 (9 + k) * ∑ i, ∑ j < i, Fm (20 + 6 * k + a) (x i) * Fm (20 + 6 * k + a) (x j) * rexp (-ga 19 (9 + k) * ‖x i - x j‖ ^ 2)
    · refine sum_le_sum fun a m=>?_
      --> a : ℕ;  m : a ∈ range 6  ⊢ ∑ i, W k a (x i) - … ≤ …
      have:=rkhs _ (gap 19 _) w (F.a2 k l a (mem_range.1 m)) x fun i=>Fm (20+6*k+a) (x i)
      --> this : ∑ i, Fm (20 + 6 * k + a) (x i) * Fm (50 + 6 * k + a) (x i) - RN (50 + 6 * k + a) (ga 19 (9 + k)) / (2 * gc 19 (9 + k)) ≤ gc 19 (9 + k) / 2 * ∑ i, ∑ j, Fm (20 + 6 * k + a) (x i) * Fm (20 + 6 * k + a) (x j) * rexp (-ga 19 (9 + k) * ‖x i - x j‖ ^ 2)
      rw [half _ fun i j=>by rw [norm_sub_rev];ring] at this
      --> this : … ≤ gc 19 (9 + k) / 2 * (2 * ∑ i, ∑ j < i, … + ∑ i, Fm (20 + 6 * k + a) (x i) * Fm (20 + 6 * k + a) (x i) * rexp (-ga 19 (9 + k) * ‖x i - x i‖ ^ 2))
      simp [W,←mul_sum] at this ⊢;linarith
    --> ⊢ ∑ a ∈ range 6, gc 19 (9 + k) * ∑ i, ∑ j < i, Fm (20 + 6 * k + a) (x i) * Fm (20 + 6 * k + a) (x j) * rexp (-ga 19 (9 + k) * ‖x i - x j‖ ^ 2) ≤ gc 19 (9 + k) * E (9 + k)
    rw [←mul_sum];gcongr;rw [sum_comm];refine sum_le_sum fun i _=>?_
    --> i : Fin 20;  x✝ : i ∈ univ
    --> ⊢ ∑ x_1 ∈ range 6, ∑ j < i, Fm (20 + 6 * k + x_1) (x i) * Fm (20 + 6 * k + x_1) (x j) * … ≤ ∑ j < i, rexp (-ga 19 (9 + k) * ‖x i - x j‖ ^ 2)
    rw [sum_comm];refine sum_le_sum fun j _=>?_
    --> j : Fin 20;  x✝ : j ∈ Iio i  ⊢ ∑ x_1 ∈ range 6, … ≤ …
    rw [←sum_mul];apply mul_le_of_le_one_left (exp_pos _).le
    --> ⊢ ∑ i_1 ∈ range 6, Fm (20 + 6 * k + i_1) (x i) * Fm (20 + 6 * k + i_1) (x j) ≤ 1
    have:=(sum_mul_sq_le_sq_mul_sq _ _ _).trans (mul_le_one₀ (f30 F k l (x i)) (by positivity) (f30 F k l (x j)))
    --> this : (∑ i_1 ∈ range 6, Fm (20 + 6 * k + i_1) (x i) * Fm (20 + 6 * k + i_1) (x j)) ^ 2 ≤ 1
    nlinarith only [this]
  --> C : ∑ i ∈ range 4, ∑ a ∈ range 6, (∑ i_1, W i a (x i_1) - RN (50 + 6 * i + a) (ga 19 (9 + i)) / (2 * gc 19 (9 + i))) ≤ ∑ i ∈ range 4, gc 19 (9 + i) * E (9 + i)
  have V (y):Fm 0 y=∑k∈range (9+6),Fm (1+k) y:=by
    have this (n):n≤15→∑i∈range (off n),(G 0 i).f y=∑k∈range n,Fm (1+k) y:=by
      induction n with
      --> ⊢ 0 ≤ 15 → ∑ i ∈ range (off 0), (G 0 i).f y = ∑ k ∈ range 0, Fm (1 + k) y
      | zero=>simp [off]
      | succ n I=>
        --> I : n ≤ 15 → ∑ i ∈ range (off n), (G 0 i).f y = ∑ k ∈ range n, Fm (1 + k) y
        --> ⊢ n + 1 ≤ 15 → ∑ i ∈ range (off (n + 1)), (G 0 i).f y = ∑ k ∈ range (n + 1), Fm (1 + k) y
        intro l;rw [show off (n+1)=off n+sz (1+n) from sum_range_succ _ _,sum_range_add,sum_range_succ,I (by omega)];congr 1
        --> l : n + 1 ≤ 15  ⊢ ∑ x ∈ range (sz (1 + n)), (G 0 (off n + x)).f y = Fm (1 + n) y
        refine sum_congr rfl fun i m=>?_
        --> i : ℕ;  m : i ∈ range (sz (1 + n))  ⊢ (G 0 (off n + i)).f y = (G (1 + n) i).f y
        simp (disch:=omega) only [Ga.f,G,ddc,gc,ga,gx,F.cp n l i (mem_range.1 m)]
    rw [Fm,F.s0,this 15 le_rfl]
  have R:=sum_le_sum (s:=univ) fun i _=>sum_le_sum (s:=range 6) fun a m=>show cs a+Fm (1+(9+a)) (x i)≤0.00005*(‖x i-NR a‖^2)⁻¹-ZZ a/‖x i-NR a‖+∑k∈range 4,W k a (x i) by
    have m:=mem_range.1 m
    --> m : a < 6
    obtain ⟨n,l,c⟩:=cell (v i a)
    --> n : ℕ;  l : n < sz 74 + 1;  c : Cell n ‖x i - NR a‖
    have h:=(F.rad n l a m).trans (add_le_add (add_le_add (ccl c (by norm_num) (zz a).1 (by nlinarith only [zz a,F.r0,rrp 0]) F.s74) (cS c _ _)) (sum_le_sum (g:=fun k=>W k a (x i)) fun k q=>(add_le_add (cP c _ _ _) (cP c _ _ _)).trans_eq (by
      --> k : ℕ;  q : k ∈ range 4
      --> ⊢ 1 * (Rd (20 + 6 * k + a) ‖x i - NR a‖ * Rd (50 + 6 * k + a) ‖x i - NR a‖) + -gc 19 (9 + k) / 2 * (Rd (20 + 6 * k + a) ‖x i - NR a‖ * Rd (20 + 6 * k + a) ‖x i - NR a‖) = W k a (x i)
      simp only [W,fr (F.c2 k (mem_range.1 q) a m),fr (F.c3 k (mem_range.1 q) a m)];/-> ⊢ … = Rd (20 + 6 * k + a) ‖x i - NR a‖ * Rd (50 + 6 * k + a) ‖x i - NR a‖ - gc 19 (9 + k) / 2 * (Rd (20 + 6 * k + a) ‖x i - NR a‖ * Rd (20 + 6 * k + a) ‖x i - NR a‖) -/ ring)))
    --> h : cs a ≤ 5e-5 * (‖x i - NR a‖ ^ 2)⁻¹ - ZZ a / ‖x i - NR a‖ + -1 * Rd (10 + a) ‖x i - NR a‖ + ∑ i_1 ∈ range 4, W i_1 a (x i)
    rw [show 1+(9+a)=10+a by omega,fr (F.c1 0 (by simp) a m)];/-> ⊢ cs a + Rd (10 + a) ‖x i - NR a‖ ≤ … -/ linarith only [h]
  --> R : ∑ i, ∑ i_1 ∈ range 6, (cs i_1 + Fm (1 + (9 + i_1)) (x i)) ≤ ∑ i, ∑ i_1 ∈ range 6, (5e-5 * (‖x i - NR i_1‖ ^ 2)⁻¹ - ZZ i_1 / ‖x i - NR i_1‖ + ∑ k ∈ range 4, W k i_1 (x i))
  have S:∑k∈range 4,∑a∈range 6,∑i,W k a (x i)=∑i,∑a∈range 6,∑k∈range 4,W k a (x i):=by
    rw [sum_comm,sum_comm (s:=univ)];/-> ⊢ ∑ y ∈ range 6, ∑ x_1 ∈ range 4, ∑ i, W x_1 y (x i) = ∑ y ∈ range 6, ∑ x_1, ∑ k ∈ range 4, W k y (x x_1) -/ exact sum_congr rfl fun _ _=>sum_comm
  rw [sum_range_add] at A
  --> A : ∑ x ∈ range 9, gc 19 x * E x + ∑ x ∈ range 4, gc 19 (9 + x) * E (9 + x) ≤ …
  rw [sum_sub_distrib,sum_comm] at B
  --> B : ∑ y, ∑ x_1 ∈ range 9, Fm (1 + x_1) (x y) - ∑ x ∈ range 9, (10 * gc 19 x + RN (1 + x) (ga 19 x) / (2 * gc 19 x)) ≤ ∑ i ∈ range 9, gc 19 i * E i
  simp only [pot,EK,V,sum_range_add _ 9 6,sum_add_distrib,sum_sub_distrib,←mul_sum,sum_const,card_univ,Fintype.card_fin,nsmul_eq_mul,Nat.cast_ofNat] at B C R ⊢
  --> B : … - (10 * ∑ i ∈ range 9, gc 19 i + ∑ x ∈ range 9, …) ≤ ∑ i ∈ range 9, gc 19 i * E i
  --> C : ∑ x_1 ∈ range 4, ∑ x_2 ∈ range 6, ∑ i, W x_1 x_2 (x i) - ∑ x ∈ range 4, ∑ x_1 ∈ range 6, RN (50 + 6 * x + x_1) (ga 19 (9 + x)) / (2 * gc 19 (9 + x)) ≤ …
  --> R : 20 * ∑ x ∈ range 6, cs x + ∑ x_1, ∑ x_2 ∈ range 6, Fm (1 + (9 + x_2)) (x x_1) ≤ 5e-5 * ∑ i, ∑ i_1 ∈ range 6, (‖x i - NR i_1‖ ^ 2)⁻¹ - ∑ x_1, ∑ x_2 ∈ range 6, ZZ x_2 / ‖x x_1 - NR x_2‖ + ∑ x_1, ∑ x_2 ∈ range 6, ∑ k ∈ range 4, W k x_2 (x x_1)
  --> ⊢ (long)
  linarith
lemma aeg:∀ᵐ x:Cf,(∀i,∀j∈Iio i,0<‖x i-x j‖)∧∀i a,0<‖x i-NR a‖:=by
  simp only [Filter.eventually_and,ae_all_iff]
  --> ⊢ (∀ (i i_1 : Fin 20), i_1 ∈ Iio i → ∀ᵐ (a : Cf), 0 < ‖a i - a i_1‖) ∧ ∀ (i : Fin 20) (i_1 : ℕ), ∀ᵐ (a : Cf), 0 < ‖a i - NR i_1‖
  exact ⟨fun i j m=>aene i (fun x=>x j) (by fun_prop) fun x y=>Function.update_of_ne (mem_Iio.1 m).ne _ _,fun i a=>aene i _ continuous_const fun _ _=>rfl⟩
lemma hee {ψ:Cf→ℝ} (h:Ni ψ) (c:HasCompactSupport ψ) {i j} (m:j∈Iio i):∃v,HI (fun x=>(‖x i-x j‖^2)⁻¹*ψ x^2) v∧v≤4*Ki ψ i:=hardyN h c i (fun x=>x j) (by fun_prop) fun x y=>Function.update_of_ne (mem_Iio.1 m).ne _ _
lemma ener {ψ:Cf→ℝ} (h:Ni ψ) (c:HasCompactSupport ψ):HI (fun x=>Mo.potential x*ψ x^2) (Mo.energy ψ-1/2*∑i,Ki ψ i):=by
  have I {r:Cf→ℝ} (z:ℝ) (m:Measurable r) {b} (k:∃v,HI (fun x=>(r x^2)⁻¹*ψ x^2) v∧v≤ b):Integrable fun x=>z/r x*ψ x^2:=by
    obtain ⟨v,k,_⟩:=k
    --> v : ℝ;  k : HI (fun x => (r x ^ 2)⁻¹ * ψ x ^ 2) v;  right✝ : v ≤ b
    simp only [div_eq_mul_inv,mul_assoc]
    --> ⊢ Integrable (fun x => z * ((r x)⁻¹ * ψ x ^ 2)) volume
    refine ((k.i.add h.sq).mono' (m.inv.aestronglyMeasurable.mul h.sq.1) (.of_forall fun x=>?_)).const_mul z
    --> x : Cf  ⊢ ‖(r⁻¹ * fun x => ψ x ^ 2) x‖ ≤ ((fun x => (r x ^ 2)⁻¹ * ψ x ^ 2) + fun x => ψ x ^ 2) x
    show |(r x)⁻¹*ψ x^2|≤(r x^2)⁻¹*ψ x^2+ψ x^2
    rw [abs_mul,abs_sq,←add_one_mul,←inv_pow];gcongr;/-> ⊢ |(r x)⁻¹| ≤ (r x)⁻¹ ^ 2 + 1 -/ nlinarith [sq_abs (r x)⁻¹,sq_nonneg (|(r x)⁻¹|-1)]
  have J:Integrable fun x=>Mo.potential x*ψ x^2:=by
    simp only [pot,add_mul,sub_mul,sum_mul]
    --> ⊢ Integrable (fun x => ∑ x_1, ∑ i < x_1, 1 / ‖x x_1 - x i‖ * ψ x ^ 2 - ∑ x_1, ∑ i ∈ range 6, ZZ i / ‖x x_1 - NR i‖ * ψ x ^ 2 + EN * ψ x ^ 2) volume
    exact ((integrable_finset_sum _ fun i _=>integrable_finset_sum _ fun j m=>I (r:=fun x=>‖x i-x j‖) _ (Continuous.measurable (by fun_prop)) (hee h c m)).sub (integrable_finset_sum _ fun i _=>integrable_finset_sum _ fun a _=>I (r:=fun x=>‖x i-NR a‖) _ (Continuous.measurable (by fun_prop)) (hardyN h c i (fun _=>NR a) continuous_const fun _ _=>rfl))).add (h.sq.const_mul _)
  have:HI (fun x=>kinetic Mo.mass ψ x+Mo.potential x*ψ x^2) _:=((((HI.sum univ fun i _=>kih h i).mul (1/2)).add (hi J)).fn fun x=>by
    --> x : Cf
    --> ⊢ 1 / 2 * ∑ i, ki ψ i x + Mo.potential x * ψ x ^ 2 = kinetic Mo.mass ψ x + Mo.potential x * ψ x ^ 2
    simp only [kinetic,ki,molecule,←sum_div];/-> ⊢ 1 / 2 * ∑ i, ∑ k, (fderiv ℝ ψ x) (Pi.single i (ee k)) ^ 2 + (coulomb nuclei x + nuclearRepulsion nuclei) * ψ x ^ 2 = (∑ i, ∑ i_1, (fderiv ℝ ψ x) (Pi.single i (EuclideanSpace.single i_1 1)) ^ 2) / (2 * 1) + (coulomb nuclei x + nuclearRepulsion nuclei) * ψ x ^ 2 -/ ring)
  --> this : HI (fun x => kinetic Mo.mass ψ x + Mo.potential x * ψ x ^ 2) (1 / 2 * ∑ i, Ki ψ i + ∫ (x : Cf), Mo.potential x * ψ x ^ 2)
  exact ⟨J,by rw [Particles.energy,this.e];/-> ⊢ ∫ (x : Fin 20 → Space), Mo.potential x * ψ x ^ 2 = (1 / 2 * ∑ i, Ki ψ i + ∫ (x : Cf), Mo.potential x * ψ x ^ 2) - 1 / 2 * ∑ i, Ki ψ i -/ ring⟩
open Numerics
lemma tri (n) (f:ℕ→ℕ→ℝ) (s:∀i j,f i j=f j i):∑i∈range n,∑j∈range (i+1),wt i j*f i j=∑i∈range n,∑j∈range n,f i j:=by
  induction n with
  | zero=>simp
  | succ n I=>
    rw [sum_range_succ,I,sum_range_succ,sum_congr rfl (f:=fun j=>wt n j*f n j) (g:=fun j=>2*f n j) fun j m=>by simp [wt,(mem_range.1 m).ne']]
    simp [sum_range_succ,sum_add_distrib,wt,←mul_sum,s _ n];ring
def lc (n:ℕ) (c:ℕ→ℝ) (f:ℕ→Space→ℝ) (x:Space):=∑i∈range n,c i*f i x
lemma lcb {f} (h:∀i,BI (f i)) (n c):BI (lc n c f):=BI.lin _ _ h
lemma ipl {f g} (h:∀i,BI (f i)) (k:BI g) (n c):ip (lc n c f) g=∑i∈range n,c i*ip (f i) g:=
  ((HI.sum _ fun i _=>((h i).b.h k.i).mul (c i)).fn fun x=>by simp only [lc,sum_mul,mul_assoc]).e
lemma ipr {f g} (h:∀i,BI (f i)) (k:BI g) (n c):ip g (lc n c f)=∑i∈range n,c i*ip g (f i):=by simp only [ips g,ipl h k]
lemma ipp {f g} (h:∀i,BI (f i)) (k:∀i,BI (g i)) (n c d):ip (lc n c f) (lc n d g)=∑i∈range n,∑j∈range n,c i*d j*ip (f i) (g j):=by
  simp only [ipl h (lcb k _ _),ipr k (h _),mul_sum,mul_assoc]
lemma lcc (m n c) (d:ℕ→ℕ→ℝ) (f):lc m c (fun j=>lc n (d j) f)=lc n (fun i=>∑j∈range m,c j*d j i) f:=by
  ext x;simp only [lc,mul_sum,sum_mul,mul_assoc];exact sum_comm
lemma lcs (n) (c d:ℕ→ℝ) (f x):lc n (fun i=>c i-d i) f x=lc n c f x-lc n d f x:=by simp [lc,sub_mul]
lemma fmb (s):BC (Fm s):=.sum _ fun i=>(G s i).n.b
def bb (i):=(G 17 i).f
def hb (i) (x:Space):=0.4988*(G 17 i).L x+(cs 8+Fm 0 x)*bb i x
lemma bbb (i):BI (bb i):=(G 17 i).n.toBI
lemma vb:BC fun x=>cs 8+Fm 0 x:=(BC.k _).add (fmb 0)
lemma hbb (i):BI (hb i):=⟨((G 17 i).Lb.k _).b.add (vb.mul (bbb i).b),((G 17 i).Lb.k _).i.add (vb.i (bbb i).i)⟩
def la (h:Ga) (r:ℝ):=0.4988*(6*h.a-4*h.a^2*r)+cs 8
lemma lah (g h:Ga):HI (fun x=>la h (dd (co x) h.X)*g.f x) (la h (g.r h.X)*g.I):=
  ((g.h.mul (la h 0)).sub ((g.h2 h.X).mul (0.4988*4*h.a^2))).c (fun x=>by unfold la;ring) (by unfold la;/-> ⊢ (0.4988 * (6 * h.a - 4 * h.a ^ 2 * 0) + cs 8) * g.I - 0.4988 * 4 * h.a ^ 2 * (g.r h.X * g.I) = (0.4988 * (6 * h.a - 4 * h.a ^ 2 * g.r h.X) + cs 8) * g.I -/ ring)
lemma h1 (i j):ip (bb i) (hb j)=H1 i j:=
  (((lah ((G 17 i).m (G 17 j)) (G 17 j)).add (HI.sum (range (sz 0)) fun k _=>((G 17 i).m (G 17 j)).hh (G 0 k))).fn fun x=>by simp only [←mul_sum,mf,bb,hb,la,Ga.L,Fm];ring).e
lemma fse (p:Ga):p.c/(p.a*√p.a)*fs (1/p.a) (p.X 0) (p.X 1) (p.X 2)=∑k∈range (sz 0),∑l∈range (k+1),wt k l*(p.m ((G 0 k).m (G 0 l))).I:=by
  have e (w:ℝ) (q:Ga):p.c/(p.a*√p.a)*(w*q.I*ft (1/p.a+1/q.a) (dd p.X q.X))=w*(p.m q).I:=by
    have a:=p.p;have b:=q.p
    --> a : 0 < p.a;  b : 0 < q.a
    rw [show 1/p.a+1/q.a=(p.a+q.a)/(p.a*q.a) by field_simp;/-> ⊢ q.a + p.a = p.a + q.a -/ ring]
    --> ⊢ p.c / (p.a * √p.a) * (w * q.I * ft ((p.a + q.a) / (p.a * q.a)) (dd p.X q.X)) = w * (p.m q).I
    simp only [ft,Ga.I,Ga.m,vol,sqrt_div pi_pos.le,sqrt_div (add_pos a b).le,sqrt_mul a.le]
    --> ⊢ p.c / (p.a * √p.a) * (w * (q.c * (π / q.a * (√π / √q.a))) * (rexp (-dd p.X q.X / ((p.a + q.a) / (p.a * q.a))) / ((p.a + q.a) / (p.a * q.a) * (√(p.a + q.a) / (√p.a * √q.a))))) = w * (p.c * q.c * rexp (-(p.a * q.a / (p.a + q.a)) * dd p.X q.X) * (π / (p.a + q.a) * (√π / √(p.a + q.a))))
    rw [show -dd p.X q.X/((p.a+q.a)/(p.a*q.a))= -(p.a*q.a/(p.a+q.a))*dd p.X q.X by field_simp];/-> ⊢ p.c / (p.a * √p.a) * (w * (q.c * (π / q.a * (√π / √q.a))) * (… / ((p.a + q.a) / (p.a * q.a) * (√(p.a + q.a) / (√p.a * √q.a))))) = w * (p.c * q.c * rexp (-(p.a * q.a / (p.a + q.a)) * dd p.X q.X) * …) -/ field_simp
  simp only [fs,mul_sum,←e,dde,pow_two];rfl
lemma h2 (i j) (l:j≤ i):ip (hb i) (hb j)=H2 i j:=by
  rw [H2,if_pos l,show pc17 i j/(pa17 i j*√(pa17 i j))*fs (1/pa17 i j) (px17 i j 0) (px17 i j 1) (px17 i j 2)=_ from fse ((G 17 i).m (G 17 j))]
  let g:=G 17 i;let h:=G 17 j;let p:=g.m h
  have A:HI (fun x=>la g (dd (co x) g.X)*la h (dd (co x) h.X)*p.f x) ((la g (p.r g.X)*la h (p.r h.X)+(0.4988*4*g.a*h.a)^2*p.cv g.X h.X)*p.I):=
    ((((lah p g).mul (la h 0)).sub ((p.h2 h.X).mul (la g 0*0.4988*4*h.a^2))).add ((p.h4 g.X h.X).mul ((0.4988*4*g.a*h.a)^2))).c (fun x=>by unfold la;ring) (by unfold la;ring)
  have B (q:Ga):=((lah q g).add (lah q h)).c (fun x=>(add_mul _ _ _).symm) (add_mul _ _ _).symm
  --> B : ∀ (q : Ga), HI (fun x => (la g (dd (co x) g.X) + la h (dd (co x) h.X)) * q.f x) ((la g (q.r g.X) + la h (q.r h.X)) * q.I)
  --> ⊢ (long)
  refine (((A.add (HI.sum (range (sz 0)) fun k _=>B (p.m (G 0 k)))).add (HI.sum (range (sz 0)) fun k _=>HI.sum (range (k+1)) fun l _=>(p.hh ((G 0 k).m (G 0 l))).mul (wt k l))).fn fun x=>?_).e
  --> x : Space
  --> ⊢ la g (dd (co x) g.X) * la h (dd (co x) h.X) * p.f x + ∑ i ∈ range (sz 0), (la g (dd (co x) g.X) + la h (dd (co x) h.X)) * (p.m (G 0 i)).f x + ∑ i ∈ range (sz 0), ∑ i_1 ∈ range (i + 1), wt i i_1 * (p.f x * ((G 0 i).m (G 0 i_1)).f x) = hb i x * hb j x
  rw [tri _ _ fun _ _=>by simp only [mf];/-> ⊢ p.f x * ((G 0 x✝¹).f x * (G 0 x✝).f x) = p.f x * ((G 0 x✝).f x * (G 0 x✝¹).f x) -/ ring]
  --> ⊢ … + ∑ i ∈ range (sz 0), ∑ j ∈ range (sz 0), p.f x * ((G 0 i).m (G 0 j)).f x = hb i x * hb j x
  simp only [p,g,h,mf,←mul_sum,←sum_mul,hb,bb,la,Ga.L,Fm];ring
def Eb (i):=if i< sz 17 then bb i else hb (i-sz 17)
lemma ebb (i):BI (Eb i):=by unfold Eb;split_ifs;/-> h✝ : i < sz 17  ⊢ BI (bb i) -/ exacts [bbb _,hbb _]
lemma gg (i j):ip (Eb i) (Eb j)=GG i j:=by
  unfold Eb GG;split_ifs
  --> h✝¹ : i < sz 17;  h✝ : j < sz 17  ⊢ ip (bb i) (bb j) = H0 i j
  exacts [((G 17 i).hh (G 17 j)).e,h1 _ _,(ips _ _).trans (h1 _ _),h2 _ _ (by omega),(ips _ _).trans (h2 _ _ (by omega))]
def cb (c):=lc (sz 17+sz 17) c Eb
lemma cbb (c):BI (cb c):=lcb ebb _ _
lemma cbi (c d):ip (cb c) (cb d)=∑i∈range (sz 17+sz 17),d i*∑l∈range (sz 17+sz 17),c l*GG l i:=by
  simp only [cb,ipr ebb (lcb ebb _ _),ipl ebb (ebb _),gg]
def qd (f g:Space→ℝ) (x):=0.4988*gr f g x+(cs 8+Fm 0 x)*(f x*g x)
def QQ (f):=∫x,qd f f x
lemma qh {f} (h:Ni f):HI (qd f f) (QQ f):=hi (((gri h h).const_mul _).add (vb.i (h.b.i h.i)))
lemma apr (F:FF) {f} (h:Ni f):0≤ QQ f+∑i∈range (sz 16),dp i*ip f (bb i)^2:=by
  have A:=(HI.sum (range (sz 16)) fun i _=>(((bbb i).b.h (gri h h)).mul 0.4988).sub (((bbb i).b.h h.sq).mul (0.4988*2*ga 17 i))).le (qh h) fun x=>by
    --> x : Space
    --> ⊢ ∑ i ∈ range (sz 16), (0.4988 * (bb i x * gr f f x) - 0.4988 * 2 * ga 17 i * (bb i x * f x ^ 2)) ≤ qd f f x
    have a:=mul_le_mul_of_nonneg_right (f34 F x) (show 0≤ gr f f x from sum_nonneg fun _ _=>mul_self_nonneg _)
    --> a : (∑ i ∈ range (sz 16), (G 17 i).f x) * gr f f x ≤ 1 * gr f f x
    have b:=mul_nonneg (f35 F x) (sq_nonneg (f x))
    --> b : 0 ≤ (cs 8 + (Fm 0 x + ∑ i ∈ range (sz 16), 0.4988 * 2 * ga 17 i * (G 17 i).f x)) * f x ^ 2
    rw [sum_sub_distrib,←mul_sum];simp only [←mul_assoc,←sum_mul,bb,qd];/-> ⊢ (0.4988 * ∑ i ∈ range (sz 16), (G 17 i).f x) * gr f f x - (∑ i ∈ range (sz 16), 0.4988 * 2 * ga 17 i * (G 17 i).f x) * f x ^ 2 ≤ 0.4988 * gr f f x + (cs 8 + Fm 0 x) * f x * f x -/ linarith
  --> A : ∑ i ∈ range (sz 16), (0.4988 * ip (bb i) (gr f f) - 0.4988 * 2 * ga 17 i * ip (bb i) fun x => f x ^ 2) ≤ QQ f
  grw [←A];rw [←sum_add_distrib];refine sum_nonneg fun i m=>?_
  --> i : ℕ;  m : i ∈ range (sz 16)
  --> ⊢ 0 ≤ (0.4988 * ip (bb i) (gr f f) - 0.4988 * 2 * ga 17 i * ip (bb i) fun x => f x ^ 2) + dp i * ip f (bb i) ^ 2
  have:=(G 17 i).po (F.pp i (mem_range.1 m)) h
  --> this : 2 * (G 17 i).a * ((ip (G 17 i).f fun x => f x ^ 2) - ip f (G 17 i).f ^ 2 / (G 17 i).I) ≤ ip (G 17 i).f (gr f f)
  rw [show dp i=0.4988*2*(G 17 i).a/(G 17 i).I from rfl,show ga 17 i=(G 17 i).a from rfl,bb]
  --> ⊢ 0 ≤ (0.4988 * ip (G 17 i).f (gr f f) - 0.4988 * 2 * (G 17 i).a * ip (G 17 i).f fun x => f x ^ 2) + 0.4988 * 2 * (G 17 i).a / (G 17 i).I * ip f (G 17 i).f ^ 2
  linear_combination 0.4988*this
lemma qsub {f} (h:Ni f) (n c):QQ (fun x=>f x-lc n c bb x)=QQ f-2*ip f (lc n c hb)+ip (lc n c bb) (lc n c hb):=by
  have N:Ni (lc n c bb):=Ni.lin _ _ fun i=>(G 17 i).n
  have A {f} (h:Ni f):HI (qd f (lc n c bb)) (ip f (lc n c hb)):=by
    have B (i):HI (qd f (bb i)) (ip f (hb i)):=by
      have v:=hi (vb.i (h.b.i (bbb i).i))
      --> v : HI (fun x => (cs 8 + Fm 0 x) * (f x * bb i x)) (∫ (x : Space), (cs 8 + Fm 0 x) * (f x * bb i x))
      exact ((((G 17 i).ibp h).mul 0.4988).add v).c (fun _=>rfl) ((((h.b.h (G 17 i).Lb.i).mul _).add v).eq (h.b.h (hbb i).i) fun x=>by unfold hb;/-> x : Space  ⊢ 0.4988 * (f x * (G 17 i).L x) + (cs 8 + Fm 0 x) * (f x * bb i x) = f x * (0.4988 * (G 17 i).L x + (cs 8 + Fm 0 x) * bb i x) -/ ring)
    rw [ipr hbb h.toBI];refine (HI.sum _ fun i _=>(B i).mul _).fn fun x=>?_
    --> x : Space  ⊢ ∑ i ∈ range n, c i * qd f (bb i) x = qd f (lc n c bb) x
    have this (k):D k (lc n c bb) x=∑i∈range n,c i*D k (bb i) x:=dlin _ _ (fun i=>(G 17 i).n) _ _
    simp only [qd,gr,this,Fin.sum_univ_three];simp only [lc,mul_sum,←sum_add_distrib];/-> ⊢ ∑ x_1 ∈ range n, c x_1 * (0.4988 * (D 0 f x * D 0 (bb x_1) x + D 1 f x * D 1 (bb x_1) x + D 2 f x * D 2 (bb x_1) x) + (cs 8 + Fm 0 x) * (f x * bb x_1 x)) = ∑ x_1 ∈ range n, (0.4988 * (D 0 f x * (c x_1 * D 0 (bb x_1) x) + D 1 f x * (c x_1 * D 1 (bb x_1) x) + D 2 f x * (c x_1 * D 2 (bb x_1) x)) + (cs 8 + Fm 0 x) * (f x * (c x_1 * bb x_1 x))) -/ exact sum_congr rfl fun _ _=>by ring
  refine ((((qh h).sub ((A h).mul 2)).add (A N)).fn fun x=>?_).e
  --> x : Space
  --> ⊢ qd f f x - 2 * qd f (lc n c bb) x + qd (lc n c bb) (lc n c bb) x = qd (fun x => f x - lc n c bb x) (fun x => f x - lc n c bb x) x
  simp only [qd,gr,D,fderiv_fun_sub (h.df _) (N.df _),ContinuousLinearMap.sub_apply,Fin.sum_univ_three];ring
lemma ipsub {f g u} (a:BI f) (b:BI g) (c:BI u):ip (fun x=>f x-g x) u=ip f u-ip g u:=(((a.b.h c.i).sub (b.b.h c.i)).fn fun x=>by ring).e
lemma one (F:FF) {f} (h:Ni f):0≤ QQ f+cs 9*ip f f+∑j∈range 10,ip f (cb (VV (sz 16+j)))^2:=by
  obtain ⟨z,hz⟩:∃z:ℕ→ℝ,∀j,ip f (cb (VV j))=z j:=⟨_,fun _=>rfl⟩
  obtain ⟨m,hm⟩:∃m,sz 16+10=m:=⟨_,rfl⟩
  let c (i):=∑j∈range m,z j*XX j i
  have e0:lc (sz 17) c bb=lc m z fun j=>cb (X0 j):=by
    rw [←lcc];congr 1;ext j x;simp [cb,lc,sum_range_add,X0,Eb];/-> j : ℕ;  x : Space  ⊢ ∑ i ∈ range (sz 17), XX j i * bb i x = ∑ i ∈ range (sz 17), if i < sz 17 then XX j i * (if i < sz 17 then bb i else hb (i - sz 17)) x else 0 -/ exact sum_congr rfl fun i m=>by simp [mem_range.1 m]
  have e1:lc (sz 17) c hb=lc m z fun j=>cb (X1 j):=by
    rw [←lcc];congr 1;ext j x;simp [cb,lc,sum_range_add,X1,Eb];/-> j : ℕ;  x : Space  ⊢ (∑ i ∈ range (sz 17), if i < sz 17 then 0 else XX j (i - sz 17) * (if i < sz 17 then bb i else hb (i - sz 17)) x) = 0 -/ exact sum_eq_zero fun i m=>by simp [mem_range.1 m]
  have A:=apr F (h.sub (show Ni (lc (sz 17) c bb) from Ni.lin _ _ fun i=>(G 17 i).n))
  --> A : 0 ≤ (QQ fun x => f x - lc (sz 17) c bb x) + ∑ i ∈ range (sz 16), dp i * ip (fun x => f x - lc (sz 17) c bb x) (bb i) ^ 2
  rw [qsub h,e0,e1,sum_congr rfl (g:=fun i=>dp i*(∑j∈range m,z j*WW j i)^2) fun i l=>by
    --> A : 0 ≤ QQ f - 2 * ip f (lc m z fun j => cb (X1 j)) + ip (lc m z fun j => cb (X0 j)) (lc m z fun j => cb (X1 j)) + ∑ i ∈ range (sz 16), dp i * ip (fun x => f x - lc m z (fun j => cb (X0 j)) x) (bb i) ^ 2
    --> i : ℕ;  l : i ∈ range (sz 16)
    --> ⊢ dp i * ip (fun x => f x - lc m z (fun j => cb (X0 j)) x) (bb i) ^ 2 = dp i * (∑ j ∈ range m, z j * WW j i) ^ 2
    have l:=mem_range.1 l;have:=F.s16
    --> l : i < sz 16;  this : sz 16 ≤ sz 17
    have e:bb i=Eb i:=(if_pos (by omega)).symm
    have v:cb (VV i)=Eb i:=by ext x;/-> x : Space  ⊢ cb (VV i) x = Eb i x -/ simp [cb,lc,VV,l,show i< sz 17+sz 17 by omega]
    rw [ipsub h.toBI (lcb (fun _=>cbb _) _ _) (bbb i),ipl (fun _=>cbb _) (bbb i),e,show ip f (Eb i)=z i by rw [←v,hz]]
    --> ⊢ dp i * (z i - ∑ i_1 ∈ range m, z i_1 * ip (cb (X0 i_1)) (Eb i)) ^ 2 = dp i * (∑ j ∈ range m, z j * WW j i) ^ 2
    simp only [cb,ipl ebb (ebb _),gg];congr 2;simp [WW,GX0,mul_sub,show i< m by omega]] at A
  --> A : 0 ≤ QQ f - 2 * ip f (lc m z fun j => cb (X1 j)) + ip (lc m z fun j => cb (X0 j)) (lc m z fun j => cb (X1 j)) + ∑ i ∈ range (sz 16), dp i * (∑ j ∈ range m, z j * WW j i) ^ 2
  let r:=lc m z fun j=>cb (RR j)
  have rb:BI r:=lcb (fun _=>cbb _) _ _
  have d:=F.de
  --> d : 0 < cs 9
  have B:=((((h.b.h h.i).mul (cs 9)).add ((h.b.h rb.i).mul 2)).add ((rb.b.h rb.i).mul (cs 9)⁻¹)).pos fun x=>
    (show 0≤(cs 9*f x+r x)^2/cs 9 by positivity).trans_eq (by field_simp;/-> x : Space  ⊢ (cs 9 * f x + r x) ^ 2 = cs 9 * f x * (cs 9 * f x + r x * 2) + r x ^ 2 -/ ring)
  --> B : 0 ≤ cs 9 * ip f f + 2 * ip f r + (cs 9)⁻¹ * ip r r
  have R (j):ip f (cb (RR j))=ip f (cb (X1 j))-∑l∈range m,YY j l*z l:=by
    have:cb (RR j)=fun x=>cb (X1 j) x-lc m (YY j) (fun l=>cb (VV l)) x:=by ext x;simp only [cb,lcc,←lcs,←hm];/-> x : Space  ⊢ lc (sz 17 + sz 17) (RR j) Eb x = lc (sz 17 + sz 17) (fun i => X1 j i - ∑ j_1 ∈ range (sz 16 + 10), YY j j_1 * VV j_1 i) Eb x -/ rfl
    rw [this,ips,ipsub (cbb _) (lcb (fun _=>cbb _) _ _) h.toBI,ipl (fun _=>cbb _) h.toBI];/-> ⊢ ip (cb (X1 j)) f - ∑ i ∈ range m, YY j i * ip (cb (VV i)) f = ip f (cb (X1 j)) - ∑ l ∈ range m, YY j l * z l -/ simp only [←hz,ips f]
  have M:∑j∈range m,∑l∈range m,z j*MM j l*z l=ip (lc m z fun j=>cb (X0 j)) (lc m z fun j=>cb (X1 j))+(∑i∈range (sz 16),dp i*(∑j∈range m,z j*WW j i)^2)-2*(∑j∈range m,z j*∑l∈range m,YY j l*z l)+(cs 9)⁻¹*ip r r:=by
    have this (j l):MM j l=ip (cb (X0 j)) (cb (X1 l))+(∑i∈range (sz 16),dp i*(WW j i*WW l i))-2*YY j l+ip (cb (RR j)) (cb (RR l))/cs 9:=by rw [cbi,cbi];/-> ⊢ MM j l = ∑ i ∈ range (sz 17 + sz 17), X1 l i * ∑ l ∈ range (sz 17 + sz 17), X0 j l * GG l i + … - 2 * YY j l + (∑ i ∈ range (sz 17 + sz 17), RR l i * ∑ l ∈ range (sz 17 + sz 17), RR j l * GG l i) / cs 9 -/ rfl
    have w:∑i∈range (sz 16),dp i*(∑j∈range m,z j*WW j i)^2=∑j∈range m,∑l∈range m,z j*z l*∑i∈range (sz 16),dp i*(WW j i*WW l i):=by
      simp only [pow_two,sum_mul_sum];simp only [mul_sum];rw [sum_comm];congr! 1;rw [sum_comm];congr! 2;/-> a✝² : x✝² ∈ range m;  a✝¹ : x✝¹ ∈ range m;  a✝ : x✝ ∈ range (sz 16)  ⊢ dp x✝ * (z x✝² * WW x✝² x✝ * (z x✝¹ * WW x✝¹ x✝)) = z x✝² * z x✝¹ * (dp x✝ * (WW x✝² x✝ * WW x✝¹ x✝)) -/ ring
    rw [w];simp only [r,ipp (fun _=>cbb _) (fun _=>cbb _),mul_sum (range m),←sum_add_distrib,←sum_sub_distrib,this]
    --> ⊢ ∑ x ∈ range m, ∑ x_1 ∈ range m, z x * (ip (cb (X0 x)) (cb (X1 x_1)) + ∑ i ∈ range (sz 16), dp i * (WW x i * WW x_1 i) - 2 * YY x x_1 + ip (cb (RR x)) (cb (RR x_1)) / cs 9) * z x_1 = ∑ x ∈ range m, ∑ x_1 ∈ range m, (z x * z x_1 * ip (cb (X0 x)) (cb (X1 x_1)) + z x * z x_1 * ∑ i ∈ range (sz 16), dp i * (WW x i * WW x_1 i) - 2 * (z x * (YY x x_1 * z x_1)) + (cs 9)⁻¹ * (z x * z x_1 * ip (cb (RR x)) (cb (RR x_1))))
    congr! 2;/-> a✝¹ : x✝¹ ∈ range m;  a✝ : x✝ ∈ range m  ⊢ z x✝¹ * (ip (cb (X0 x✝¹)) (cb (X1 x✝)) + ∑ i ∈ range (sz 16), dp i * (WW x✝¹ i * WW x✝ i) - 2 * YY x✝¹ x✝ + ip (cb (RR x✝¹)) (cb (RR x✝)) / cs 9) * z x✝ = z x✝¹ * z x✝ * ip (cb (X0 x✝¹)) (cb (X1 x✝)) + z x✝¹ * z x✝ * ∑ i ∈ range (sz 16), dp i * (WW x✝¹ i * WW x✝ i) - 2 * (z x✝¹ * (YY x✝¹ x✝ * z x✝)) + (cs 9)⁻¹ * (z x✝¹ * z x✝ * ip (cb (RR x✝¹)) (cb (RR x✝))) -/ ring
  have P:=F.ps z
  simp only [mul_sub,sub_mul,sum_sub_distrib,sub_nonneg] at P
  --> P : ∑ x ∈ range (sz 16 + 10), ∑ x_1 ∈ range (sz 16 + 10), z x * MM x x_1 * z x_1 ≤ ∑ x ∈ range (sz 16 + 10), ∑ x_1 ∈ range (sz 16 + 10), z x * ↑(if x = x_1 then if x < sz 16 then 0 else 1 else 0) * z x_1
  replace P:=P.trans_eq (c:=∑j∈range 10,z (sz 16+j)^2) (by
    --> ⊢ ∑ x ∈ range (sz 16 + 10), ∑ x_1 ∈ range (sz 16 + 10), z x * ↑(if x = x_1 then if x < sz 16 then 0 else 1 else 0) * z x_1 = ∑ j ∈ range 10, z (sz 16 + j) ^ 2
    rw [sum_congr rfl (g:=fun j=>if j< sz 16 then 0 else z j^2) fun j l=>by rw [sum_eq_single_of_mem j l (fun b _ n=>by simp [n.symm])];simp [pow_two],sum_range_add,sum_eq_zero fun j l=>if_pos (mem_range.1 l)];/-> ⊢ (0 + ∑ x ∈ range 10, if sz 16 + x < sz 16 then 0 else z (sz 16 + x) ^ 2) = ∑ j ∈ range 10, z (sz 16 + j) ^ 2 -/ simp)
  --> P : … ≤ ∑ j ∈ range 10, z (sz 16 + j) ^ 2
  rw [hm,M] at P
  --> P : ip (lc m z fun j => cb (X0 j)) (lc m z fun j => cb (X1 j)) + ∑ i ∈ range (sz 16), dp i * (∑ j ∈ range m, z j * WW j i) ^ 2 - 2 * ∑ j ∈ range m, z j * ∑ l ∈ range m, YY j l * z l + (cs 9)⁻¹ * ip r r ≤ ∑ j ∈ range 10, z (sz 16 + j) ^ 2
  rw [show ip f r=_ from ipr (fun _=>cbb _) h.toBI _ _] at B
  --> B : 0 ≤ cs 9 * ip f f + 2 * ∑ i ∈ range m, z i * ip f (cb (RR i)) + (cs 9)⁻¹ * ip r r
  rw [ipr (fun _=>cbb _) h.toBI] at A
  --> A : 0 ≤ QQ f - 2 * ∑ i ∈ range m, z i * ip f (cb (X1 i)) + … + …
  simp only [R,mul_sub,sum_sub_distrib,hz] at B ⊢;/-> B : 0 ≤ cs 9 * ip f f + (2 * ∑ x ∈ range m, z x * ip f (cb (X1 x)) - 2 * ∑ x ∈ range m, z x * ∑ l ∈ range m, YY x l * z l) + (cs 9)⁻¹ * ip r r  ⊢ 0 ≤ QQ f + cs 9 * ip f f + ∑ x ∈ range 10, z (sz 16 + x) ^ 2 -/ linarith
lemma lower (F:FF) {ψ} (s:Mo.IsState ψ):LB≤ Mo.energy ψ:=by
  obtain ⟨s,c,P,n⟩:=s
  --> s : ContDiff ℝ (↑⊤) ψ;  c : HasCompactSupport ψ;  P : Mo.Allowed ψ
  --> n : ∫ (x : Fin 20 → Space), ψ x ^ 2 = 1
  have h:=nic s c
  --> h : Ni ψ
  have N:HI (fun x=>ψ x^2) 1:=⟨h.sq,n⟩
  choose E e l using fun j=>pauli h N P (cbb (VV (sz 16+j)))
  --> E : ℕ → Fin 20 → ℝ
  --> e : ∀ (j : ℕ) (i : Fin 20), HI (fun x => ip (sl ψ i x) (cb (VV (sz 16 + j))) ^ 2 * pw (x i)) (E j i)
  --> l : ∀ (j : ℕ), ∑ i, E j i ≤ 2 * ip (cb (VV (sz 16 + j))) (cb (VV (sz 16 + j)))
  choose H a b using fun i a=>hardyN h c i (fun _=>NR a) continuous_const fun _ _=>rfl
  --> H : Fin 20 → ℕ → ℝ;  a : ∀ (i : Fin 20) (a : ℕ), HI (fun x => (‖x i - NR a‖ ^ 2)⁻¹ * ψ x ^ 2) (H i a)
  --> b : ∀ (i : Fin 20) (a : ℕ), H i a ≤ 4 * Ki ψ i
  have V (i:Fin 20):=hi (((fmb 0).comp fun x:Cf=>x i).i h.sq)
  --> V : ∀ (i : Fin 20), HI (fun x => Fm 0 (x i) * ψ x ^ 2) (∫ (x : Cf), Fm 0 (x i) * ψ x ^ 2)
  have A:=((N.mul (EN-EK)).add (HI.sum univ fun i _=>(V i).sub ((HI.sum (range 6) fun k _=>a i k).mul 0.00005))).ae (ener h c) (aeg.mono fun x u=>by
    --> x : Cf
    --> u : (∀ (i j : Fin 20), j ∈ Iio i → 0 < ‖x i - x j‖) ∧ ∀ (i : Fin 20) (a : ℕ), 0 < ‖x i - NR a‖
    --> ⊢ (EN - EK) * ψ x ^ 2 + ∑ i, (Fm 0 (x i) * ψ x ^ 2 - 5e-5 * ∑ i_1 ∈ range 6, (‖x i - NR i_1‖ ^ 2)⁻¹ * ψ x ^ 2) ≤ Mo.potential x * ψ x ^ 2
    simp only [←sum_mul,←mul_assoc,←sub_mul,←add_mul];/-> ⊢ (EN - EK + ∑ i, (Fm 0 (x i) - 5e-5 * ∑ i_1 ∈ range 6, (‖x i - NR i_1‖ ^ 2)⁻¹)) * ψ x ^ 2 ≤ Mo.potential x * ψ x ^ 2 -/ exact mul_le_mul_of_nonneg_right (potlo F x u.1 u.2) (sq_nonneg _))
  --> A : (EN - EK) * 1 + ∑ i, ((∫ (x : Cf), Fm 0 (x i) * ψ x ^ 2) - 5e-5 * ∑ i_1 ∈ range 6, H i i_1) ≤ Mo.energy ψ - 1 / 2 * ∑ i, Ki ψ i
  have B:=sum_nonneg (s:=univ) fun i _=>(((((((kih h i).mul 0.4988).add (N.mul (cs 8))).add (V i)).sl i).add ((N.sl i).mul (cs 9))).add (HI.sum (range 10) fun j _=>e j i)).pos fun x=>by
    --> i : Fin 20;  x✝ : i ∈ univ;  x : Cf
    --> ⊢ 0 ≤ (∫ (y : Space), 0.4988 * ki ψ i (update x i y) + cs 8 * ψ (update x i y) ^ 2 + Fm 0 (update x i y i) * ψ (update x i y) ^ 2) * pw (x i) + cs 9 * ((∫ (y : Space), ψ (update x i y) ^ 2) * pw (x i)) + ∑ i_1 ∈ range 10, ip (sl ψ i x) (cb (VV (sz 16 + i_1))) ^ 2 * pw (x i)
    simp only [←sum_mul,←mul_assoc,←add_mul];refine mul_nonneg ((one F (sln h c i x)).trans_eq ?_) (pw0 _)
    --> ⊢ QQ (sl ψ i x) + cs 9 * ip (sl ψ i x) (sl ψ i x) + ∑ j ∈ range 10, ip (sl ψ i x) (cb (VV (sz 16 + j))) ^ 2 = (… + cs 9 * ∫ (y : Space), ψ (update x i y) ^ 2) + ∑ i_1 ∈ range 10, …
    simp only [QQ,qd,gr,sld h,ip,sl,ki,pow_two,Function.update_self,add_mul,add_assoc]
  --> B : 0 ≤ ∑ i, ((0.4988 * Ki ψ i + cs 8 * 1 + ∫ (x : Cf), Fm 0 (x i) * ψ x ^ 2) + cs 9 * 1 + ∑ i_1 ∈ range 10, E i_1 i)
  have C:=sum_le_sum (s:=range 10) fun j _=>l j
  --> C : ∑ i ∈ range 10, ∑ i_1, E i i_1 ≤ ∑ i ∈ range 10, 2 * ip (cb (VV (sz 16 + i))) (cb (VV (sz 16 + i)))
  have K:=sum_le_sum (s:=univ) fun i _=>sum_le_sum (s:=range 6) fun a _=>b i a
  --> K : ∑ i, ∑ i_1 ∈ range 6, H i i_1 ≤ ∑ i, ∑ i_1 ∈ range 6, 4 * Ki ψ i
  rw [sum_comm] at C
  --> C : ∑ y, ∑ x ∈ range 10, E x y ≤ ∑ i ∈ range 10, 2 * ip (cb (VV (sz 16 + i))) (cb (VV (sz 16 + i)))
  simp only [LB,GVV,cbi,sum_add_distrib,sum_sub_distrib,sum_const,←mul_sum,card_range,card_univ,Fintype.card_fin,nsmul_eq_mul,Nat.cast_ofNat] at A B C K ⊢
  --> A : (EN - EK) * 1 + ((∑ x, ∫ (x_1 : Cf), Fm 0 (x_1 x) * ψ x_1 ^ 2) - 5e-5 * ∑ i, ∑ i_1 ∈ range 6, H i i_1) ≤ Mo.energy ψ - 1 / 2 * ∑ i, Ki ψ i
  --> B : 0 ≤ (0.4988 * ∑ i, Ki ψ i + 20 * (cs 8 * 1) + ∑ x, ∫ (x_1 : Cf), Fm 0 (x_1 x) * ψ x_1 ^ 2) + 20 * (cs 9 * 1) + ∑ x, ∑ i ∈ range 10, E i x
  --> C : ∑ y, ∑ x ∈ range 10, E x y ≤ 2 * ∑ i ∈ range 10, ∑ i_1 ∈ range (sz 17 + sz 17), VV (sz 16 + i) i_1 * ∑ l ∈ range (sz 17 + sz 17), VV (sz 16 + i) l * GG l i_1
  --> K : ∑ i, ∑ i_1 ∈ range 6, H i i_1 ≤ 6 * (4 * ∑ i, Ki ψ i)
  --> ⊢ EN - EK - 20 * (cs 8 + cs 9) - 2 * ∑ j ∈ range 10, ∑ i ∈ range (sz 17 + sz 17), VV (sz 16 + j) i * ∑ l ∈ range (sz 17 + sz 17), VV (sz 16 + j) l * GG l i ≤ Mo.energy ψ
  linarith
open Numerics
abbrev Pm:=Equiv.Perm (Fin 20)
abbrev Ok (σ:Pm):Prop:=∀k,(σ k).val<10↔k.val<10
@[irreducible] def sg (σ:Pm):ℝ:=if Ok σ then ((Equiv.Perm.sign σ:ℤ):ℝ) else 0
lemma exs (α:Type) [Finite α]:∃s:Finset α,∀x,x∈s:=by have:=Fintype.ofFinite α;exact ⟨univ,mem_univ⟩
@[irreducible] def PS:Finset Pm:=(exs Pm).choose
@[simp] lemma mps (σ):σ∈PS:=by unfold PS;/-> ⊢ σ ∈ PS._proof_1.choose -/ exact (exs Pm).choose_spec _
lemma sgo {σ} (h:sg σ≠0):Ok σ:=by unfold sg at h;/-> h : (if Ok σ then ↑↑(Equiv.Perm.sign σ) else 0) ≠ 0 -/ exact (ite_ne_right_iff.1 h).1
lemma sgs (σ:Pm) {i j:Fin 20} (n:i≠j) (e:i.val<10↔j.val<10):sg (σ*Equiv.swap i j)= -sg σ:=by
  have s:Ok (Equiv.swap i j):=fun k=>by rw [Equiv.swap_apply_def];/-> k : Fin 20  ⊢ ↑(if k = i then j else if k = j then i else k) < 10 ↔ ↑k < 10 -/ grind
  have:Ok (σ*Equiv.swap i j)↔Ok σ:=⟨fun h k=>by simpa [s k] using h (Equiv.swap i j k),fun h k=>(h _).trans (s k)⟩
  unfold sg;rw [if_congr this rfl rfl];/-> ⊢ (if Ok σ then ↑↑(Equiv.Perm.sign (σ * Equiv.swap i j)) else 0) = -if Ok σ then ↑↑(Equiv.Perm.sign σ) else 0 -/ split_ifs <;> simp [n]
def dl0 (a b:Fin 20):ℝ:=if a.val%10=b.val%10 then 1 else 0
lemma agree {σ τ:Pm} {A:Finset (Fin 20)} {m:ℝ} (h:sg σ*sg τ*(m*∏k∈A,dl0 (σ k) (τ k))≠0):∀k∈A,τ k=σ k:=fun k l=>by
  --> ⊢ τ k = σ k
  simp only [mul_ne_zero_iff,prod_ne_zero_iff] at h
  --> h : (sg σ ≠ 0 ∧ sg τ ≠ 0) ∧ m ≠ 0 ∧ ∀ a ∈ A, dl0 (σ a) (τ a) ≠ 0
  have a:=sgo h.1.1 k;have b:=sgo h.1.2 k;have c:=h.2.2 k l
  --> a : ↑(σ k) < 10 ↔ ↑k < 10;  b : ↑(τ k) < 10 ↔ ↑k < 10;  c : dl0 (σ k) (τ k) ≠ 0
  simp [dl0] at c;/-> c : ↑(σ k) % 10 = ↑(τ k) % 10 -/ omega
lemma ag1 {σ τ:Pm} (i) (h:∀k,k≠i→τ k=σ k):τ=σ:=Equiv.ext fun k=>by
  --> ⊢ τ k = σ k
  obtain ⟨l,e⟩:=τ.surjective (σ i)
  --> l : Fin 20;  e : τ l = σ i
  have:=h l;have:=h k;have:=σ.injective.eq_iff (a:=l) (b:=i);/-> this✝¹ : l ≠ i → τ l = σ l;  this✝ : k ≠ i → τ k = σ k;  this : σ l = σ i ↔ l = i -/ grind
lemma S1 (σ:Pm) (i) (m:Pm→ℝ):∑τ∈PS,sg σ*sg τ*(m τ*∏k∈univ.erase i,dl0 (σ k) (τ k))=sg σ^2*m σ:=by
  rw [sum_eq_single_of_mem σ (mps _) fun τ _ n=>by by_contra h;/-> τ : Pm;  x✝ : τ ∈ PS;  n : τ ≠ σ;  h : ¬sg σ * sg τ * (m τ * ∏ k ∈ univ.erase i, dl0 (σ k) (τ k)) = 0  ⊢ False -/ exact n (ag1 i fun k l=>agree h k (by simp [l]))]
  --> ⊢ sg σ * sg σ * (m σ * ∏ k ∈ univ.erase i, dl0 (σ k) (σ k)) = sg σ ^ 2 * m σ
  simp [dl0,pow_two]
lemma S2 (σ:Pm) {i j} (n:i≠j) (m:Pm→ℝ):∑τ∈PS,sg σ*sg τ*(m τ*∏k∈(univ.erase i).erase j,dl0 (σ k) (τ k))=sg σ^2*(m σ-if ((σ i).val<10↔(σ j).val<10) then m (σ*Equiv.swap i j) else 0):=by
  by_cases z:sg σ=0
  --> z : sg σ = 0
  · simp [z]
  --> z : ¬sg σ = 0
  have o:=sgo z
  --> o : Ok σ
  rw [sum_eq_add_of_mem σ (σ*Equiv.swap i j) (mps _) (mps _) (by simp [n]) fun τ _ q=>by
    --> τ : Pm;  x✝ : τ ∈ PS;  q : τ ≠ σ ∧ τ ≠ σ * Equiv.swap i j
    --> ⊢ sg σ * sg τ * (m τ * ∏ k ∈ (univ.erase i).erase j, dl0 (σ k) (τ k)) = 0
    by_contra h
    --> h : ¬sg σ * sg τ * (m τ * ∏ k ∈ (univ.erase i).erase j, dl0 (σ k) (τ k)) = 0  ⊢ False
    have a (k) (u:k≠i) (v:k≠j):=agree h k (by simp [u,v])
    --> a : ∀ (k : Fin 20), k ≠ i → k ≠ j → τ k = σ k
    obtain ⟨l,e⟩:=σ.surjective (τ j)
    --> l : Fin 20;  e : σ l = τ j
    have:l=i∨l=j:=by have:=a l;have:=τ.injective.eq_iff (a:=l) (b:=j);clear h o q;/-> this✝ : l ≠ i → l ≠ j → τ l = σ l;  this : τ l = τ j ↔ l = j -/ grind
    clear h o
    rcases this with t|t
    --> t : l = i
    · exact q.2 (ag1 i fun k u=>by rw [Equiv.Perm.mul_apply,Equiv.swap_apply_def];/-> k : Fin 20;  u : k ≠ i  ⊢ τ k = σ (if k = i then j else if k = j then i else k) -/ grind)
    --> t : l = j
    · exact q.1 (ag1 i fun k u=>by grind)]
  --> ⊢ sg σ * sg σ * (m σ * ∏ k ∈ (univ.erase i).erase j, dl0 (σ k) (σ k)) + sg σ * sg (σ * Equiv.swap i j) * (m (σ * Equiv.swap i j) * ∏ k ∈ (univ.erase i).erase j, dl0 (σ k) ((σ * Equiv.swap i j) k)) = …
  rw [prod_eq_one (fun k _=>by simp [dl0]),prod_eq_one fun k l=>by simp at l;/-> k : Fin 20;  l : ¬k = j ∧ ¬k = i  ⊢ dl0 (σ k) ((σ * Equiv.swap i j) k) = 1 -/ simp [dl0,Equiv.swap_apply_def,l]]
  --> ⊢ sg σ * sg σ * (m σ * 1) + sg σ * sg (σ * Equiv.swap i j) * (m (σ * Equiv.swap i j) * 1) = …
  simp only [o i,o j];split_ifs with e
  --> e : ↑i < 10 ↔ ↑j < 10  ⊢ … = sg σ ^ 2 * (m σ - m (σ * Equiv.swap i j))
  · rw [sgs σ n e];/-> ⊢ sg σ * sg σ * (m σ * 1) + sg σ * -sg σ * (m (σ * Equiv.swap i j) * 1) = … -/ ring
  --> e : ¬(↑i < 10 ↔ ↑j < 10)
  --> ⊢ sg σ * sg σ * (m σ * 1) + sg σ * sg (σ * Equiv.swap i j) * (m (σ * Equiv.swap i j) * 1) = sg σ ^ 2 * (m σ - 0)
  · have:sg (σ*Equiv.swap i j)=0:=by by_contra h;/-> h : ¬sg (σ * Equiv.swap i j) = 0  ⊢ False -/ exact e (by simpa [o j] using (sgo h i).symm)
    rw [this];/-> ⊢ sg σ * sg σ * (m σ * 1) + sg σ * 0 * (m (σ * Equiv.swap i j) * 1) = sg σ ^ 2 * (m σ - 0) -/ ring
@[irreducible] def ZN:=∑σ∈PS,sg σ^2
lemma znp:0<ZN:=by unfold ZN;/-> ⊢ 0 < ∑ σ ∈ PS, sg σ ^ 2 -/ exact sum_pos' (fun _ _=>sq_nonneg _) ⟨1,mps _,by unfold sg;rw [if_pos (show Ok 1 from fun _=>Iff.rfl),Equiv.Perm.sign_one];/-> ⊢ 0 < ↑↑1 ^ 2 -/ norm_num⟩
def Sl (o:Fin 20→Space→ℝ) (x:Cf):=∑σ∈PS,sg σ*∏k,o (σ k) (x k)
lemma pe (i:Fin 20) (f:Fin 20→ℝ):∏k,f k=f i*∏k∈univ.erase i,f k:=(mul_prod_erase _ _ (mem_univ i)).symm
lemma pite (s:Finset (Fin 20)) {i} (m:i∈s) (a f:Fin 20→ℝ):∏k∈s,(if k=i then a k else f k)=a i*∏k∈s.erase i,f k:=by
  rw [←mul_prod_erase _ _ m,if_pos rfl,prod_congr rfl fun k l=>if_neg (ne_of_mem_erase l)]
lemma HI.it {f g:Space→ℝ} {a b} (h:HI f a) (k:HI g b) (p:Prop) [Decidable p]:HI (fun x=>if p then f x else g x) (if p then a else b):=by split_ifs <;> assumption
lemma bip {f:Fin 20→Space→ℝ} (h:∀k,BI (f k)):BI fun x:Cf=>∏k,f k (x k):=by
  choose C b using fun k=>(h k).b.b
  --> C : Fin 20 → ℝ;  b : ∀ (k : Fin 20) (x : Space), ‖f k x‖ ≤ C k
  exact ⟨⟨continuous_finset_prod _ fun k _=>(h k).b.c.comp (continuous_apply k),∏k,C k,fun x=>by rw [norm_prod];exact prod_le_prod (fun _ _=>norm_nonneg _) fun k _=>b k _⟩,(HI.pi fun k=>hi (h k).i).i⟩
section
variable {o:Fin 20→Space→ℝ} (h:∀k,Ni (o k))
lemma slp:Pauli 10 (Sl o):=fun i j n e x=>by
  --> ⊢ Sl o (x ∘ ⇑(Equiv.swap i j)) = -Sl o x
  unfold Sl;rw [←sum_neg_distrib]
  --> ⊢ ∑ σ ∈ PS, sg σ * ∏ k, o (σ k) ((x ∘ ⇑(Equiv.swap i j)) k) = ∑ x_1 ∈ PS, -(sg x_1 * ∏ k, o (x_1 k) (x k))
  refine sum_equiv (Equiv.mulRight (Equiv.swap i j)) (by simp) fun σ _=>?_
  --> σ : Pm;  x✝ : σ ∈ PS
  --> ⊢ … = -(sg ((Equiv.mulRight (Equiv.swap i j)) σ) * ∏ k, o (((Equiv.mulRight (Equiv.swap i j)) σ) k) (x k))
  simp only [Equiv.coe_mulRight,sgs σ n e,neg_mul,neg_neg];congr 1
  --> ⊢ ∏ k, o (σ k) ((x ∘ ⇑(Equiv.swap i j)) k) = ∏ k, o ((σ * Equiv.swap i j) k) (x k)
  exact Fintype.prod_equiv (Equiv.swap i j) _ _ (by simp)
include h
lemma dpr (x v:Cf):fderiv ℝ (fun x:Cf=>∏k,o k (x k)) x v=∑i,fderiv ℝ (o i) (x i) (v i)*∏k∈univ.erase i,o k (x k):=by
  have this (k):HasFDerivAt (fun x:Cf=>o k (x k)) _ x:=((h k).df _).hasFDerivAt.comp x (hasFDerivAt_apply (𝕜:=ℝ) k x)
  --> this : ∀ (k : Fin 20), HasFDerivAt (fun x => o k (x k)) (fderiv ℝ (o k) (x k) ∘SL ContinuousLinearMap.proj k) x
  rw [(HasFDerivAt.finset_prod fun k _=>this k).fderiv];/-> ⊢ (∑ i, (∏ j ∈ univ.erase i, o j (x j)) • fderiv ℝ (o i) (x i) ∘SL ContinuousLinearMap.proj i) v = … -/ simp [mul_comm]
lemma npr:Ni fun x:Cf=>∏k,o k (x k):=⟨bip fun k=>(h k).toBI,contDiff_prod fun k _=>(h k).s.comp (contDiff_apply _ _ k),fun v=>by
  --> ⊢ BI fun x => (fderiv ℝ (fun x => ∏ k, o k (x k)) x) v
  have:=BI.lin univ (fun _=>1) fun i=>bip (f:=fun k y=>if k=i then fderiv ℝ (o k) y (v k) else o k y) fun k=>by split_ifs;/-> i k : Fin 20;  h✝ : k = i  ⊢ BI fun y => (fderiv ℝ (o k) y) (v k) -/ exacts [(h k).d _,(h k).toBI]
  --> this : BI fun x => ∑ i, 1 * ∏ k, if k = i then (fderiv ℝ (o k) (x k)) (v k) else o k (x k)
  simpa only [dpr h,pite _ (mem_univ _),one_mul] using this⟩
lemma nsl:Ni (Sl o):=Ni.lin _ _ fun σ:Pm=>npr fun k=>h (σ k)
variable (O:∀a b,HI (fun x=>o a x*o b x) (dl0 a b))
include O
lemma ob (i) {u:Fin 20→Fin 20→Space→ℝ} (I:∀a b,Integrable (u a b)):HI (fun x:Cf=>∑σ∈PS,∑τ∈PS,sg σ*sg τ*(u (σ i) (τ i) (x i)*∏k∈univ.erase i,o (σ k) (x k)*o (τ k) (x k))) (∑σ∈PS,sg σ^2*∫y,u (σ i) (σ i) y):=by
  have:=HI.sum PS fun σ _=>HI.sum PS fun τ _=>(HI.pi fun k=>(hi (I (σ i) (τ i))).it (O (σ k) (τ k)) (k=i)).mul (sg σ*sg τ)
  --> this : HI (fun x => ∑ i_1 ∈ PS, ∑ i_2 ∈ PS, sg i_1 * sg i_2 * ∏ i_3, if i_3 = i then u (i_1 i) (i_2 i) (x i_3) else o (i_1 i_3) (x i_3) * o (i_2 i_3) (x i_3)) (∑ i_1 ∈ PS, ∑ i_2 ∈ PS, sg i_1 * sg i_2 * ∏ i_3, if i_3 = i then ∫ (x : Space), u (i_1 i) (i_2 i) x else dl0 (i_1 i_3) (i_2 i_3))
  simpa only [pite _ (mem_univ _),S1] using this
omit h O in
lemma rs (f:Fin 20→ℝ):∑i,∑σ∈PS,sg σ^2*f (σ i)=ZN*∑i,f i:=by
  rw [sum_comm];/-> ⊢ ∑ y ∈ PS, ∑ x, sg y ^ 2 * f (y x) = ZN * ∑ i, f i -/ simp only [←mul_sum,Equiv.sum_comp,ZN,sum_mul]
lemma sv {v} (b:BC v):HI (fun x=>(∑i,v (x i))*Sl o x^2) (ZN*∑i,∫y,v y*(o i y*o i y)):=by
  refine (HI.sum univ fun i _=>ob h O i fun a c=>b.i (O a c).i).c (fun x=>?_) (rs fun i=>∫y,v y*(o i y*o i y))
  --> x : Cf
  --> ⊢ ∑ i, ∑ σ ∈ PS, ∑ τ ∈ PS, sg σ * sg τ * (v (x i) * (o (σ i) (x i) * o (τ i) (x i)) * ∏ k ∈ univ.erase i, o (σ k) (x k) * o (τ k) (x k)) = (∑ i, v (x i)) * Sl o x ^ 2
  rw [sum_mul];refine sum_congr rfl fun i _=>?_
  --> i : Fin 20;  x✝ : i ∈ univ  ⊢ … = v (x i) * Sl o x ^ 2
  rw [Sl,pow_two,sum_mul_sum];simp only [mul_sum,pe i,prod_mul_distrib];congr! 2;/-> x✝¹ : Pm;  a✝¹ : x✝¹ ∈ PS;  x✝ : Pm;  a✝ : x✝ ∈ PS  ⊢ sg x✝¹ * sg x✝ * (v (x i) * (o (x✝¹ i) (x i) * o (x✝ i) (x i)) * ((∏ x_1 ∈ univ.erase i, o (x✝¹ x_1) (x x_1)) * ∏ x_1 ∈ univ.erase i, o (x✝ x_1) (x x_1))) = v (x i) * (sg x✝¹ * (o (x✝¹ i) (x i) * ∏ k ∈ univ.erase i, o (x✝¹ k) (x k)) * (sg x✝ * (o (x✝ i) (x i) * ∏ k ∈ univ.erase i, o (x✝ k) (x k)))) -/ ring
lemma sn:HI (fun x=>Sl o x^2) ZN:=((sv h O (BC.k 1)).mul 20⁻¹).c (fun x=>by simp) (by simp [(O _ _).e,dl0];/-> ⊢ 20⁻¹ * (ZN * 20) = ZN -/ ring)
lemma sk:∑i,Ki (Sl o) i=ZN*∑i,KE (o i):=by
  rw [←rs];refine sum_congr rfl fun i _=>((ob h O i fun a b=>gri (h a) (h b)).fn fun x=>?_).e
  --> i : Fin 20;  x✝ : i ∈ univ;  x : Cf
  --> ⊢ ∑ σ ∈ PS, ∑ τ ∈ PS, sg σ * sg τ * (gr (o (σ i)) (o (τ i)) (x i) * ∏ k ∈ univ.erase i, o (σ k) (x k) * o (τ k) (x k)) = ki (Sl o) i x
  have this (k):fderiv ℝ (Sl o) x (Pi.single i (ee k))=∑σ∈PS,sg σ*(D k (o (σ i)) (x i)*∏k∈univ.erase i,o (σ k) (x k)):=by
    unfold Sl;rw [dlin _ _ fun σ:Pm=>npr fun k=>h (σ k)];refine sum_congr rfl fun σ _=>?_
    --> σ : Pm;  x✝ : σ ∈ PS  ⊢ sg σ * (fderiv ℝ (fun x => ∏ k, o (σ k) (x k)) x) (Pi.single i (ee k)) = …
    rw [dpr fun k=>h (σ k),Fintype.sum_eq_single i fun j n=>by simp [n]];/-> ⊢ sg σ * ((fderiv ℝ (o (σ i)) (x i)) (Pi.single i (ee k) i) * ∏ k ∈ univ.erase i, o (σ k) (x k)) = … -/ simp [D]
  simp only [ki,this,pow_two,sum_mul_sum,gr,Fin.sum_univ_three,←sum_add_distrib,prod_mul_distrib];congr! 2;/-> x✝¹ : Pm;  a✝¹ : x✝¹ ∈ PS;  x✝ : Pm;  a✝ : x✝ ∈ PS  ⊢ (long) -/ ring
lemma s2 {K:Space×Space→ℝ} (b:BC K) {J:Fin 20→Fin 20→Fin 20→Fin 20→ℝ} (I:∀a b c d,HI (fun p=>K p*((o a p.1*o b p.1)*(o c p.2*o d p.2))) (J a b c d)):
    HI (fun x=>(∑i,∑j,if i=j then 0 else K (x i,x j))*Sl o x^2) (ZN*∑i,∑j,(J i i j j-if (i.val<10↔j.val<10) then J i j j i else 0)):=by
  let W (i j):=J i i j j-if (i.val<10↔j.val<10) then J i j j i else 0
  have A (i j):HI (fun x=>(if i=j then 0 else K (x i,x j))*Sl o x^2) (∑σ∈PS,sg σ^2*W (σ i) (σ j)):=by
    split_ifs with n
    --> n : i = j  ⊢ HI (fun x => 0 * Sl o x ^ 2) (∑ σ ∈ PS, sg σ ^ 2 * W (σ i) (σ j))
    · constructor <;> simp [W,n]
    --> n : ¬i = j  ⊢ HI (fun x => K (x i, x j) * Sl o x ^ 2) (∑ σ ∈ PS, sg σ ^ 2 * W (σ i) (σ j))
    have m:j∈univ.erase i:=by simp [Ne.symm n]
    have B (σ τ:Pm):HI (fun x:Cf=>K (x i,x j)*∏k,o (σ k) (x k)*o (τ k) (x k)) (J (σ i) (τ i) (σ j) (τ j)*∏k∈(univ.erase i).erase j,dl0 (σ k) (τ k)):=by
      have a:=hi ((b.comp fun x:Cf=>(x i,x j)).i (HI.pi fun k=>O (σ k) (τ k)).i)
      --> a : HI (fun x => K (x i, x j) * ∏ i, o (σ i) (x i) * o (τ i) (x i)) (∫ (x : Cf), K (x i, x j) * ∏ i, o (σ i) (x i) * o (τ i) (x i))
      have c:=HI.pi fun k=>(I (σ i) (τ i) (σ j) (τ j)).fub.it (pw1.it (O (σ k) (τ k)) (k=j)) (k=i)
      --> c : HI (fun x => ∏ i_1, if i_1 = i then ∫ (y : Space), K (x i_1, y) * (o (σ i) (x i_1, y).1 * o (τ i) (x i_1, y).1 * (o (σ j) (x i_1, y).2 * o (τ j) (x i_1, y).2)) else if i_1 = j then pw (x i_1) else o (σ i_1) (x i_1) * o (τ i_1) (x i_1)) (∏ i_1, if i_1 = i then J (σ i) (τ i) (σ j) (τ j) else if i_1 = j then 1 else dl0 (σ i_1) (τ i_1))
      simp only [pite _ (mem_univ _),pite _ m,one_mul] at c
      --> c : HI (fun x => (∫ (y : Space), K (x i, y) * (o (σ i) (x i) * o (τ i) (x i) * (o (σ j) y * o (τ j) y))) * (pw (x j) * ∏ k ∈ (univ.erase i).erase j, o (σ k) (x k) * o (τ k) (x k))) (J (σ i) (τ i) (σ j) (τ j) * ∏ k ∈ (univ.erase i).erase j, dl0 (σ k) (τ k))
      refine ⟨a.i,(a.sl j).eq c fun x=>?_⟩
      --> x : Cf
      --> ⊢ (∫ (y : Space), K (update x j y i, update x j y j) * ∏ i, o (σ i) (update x j y i) * o (τ i) (update x j y i)) * pw (x j) = (∫ (y : Space), K (x i, y) * (o (σ i) (x i) * o (τ i) (x i) * (o (σ j) y * o (τ j) y))) * (pw (x j) * ∏ k ∈ (univ.erase i).erase j, o (σ k) (x k) * o (τ k) (x k))
      simp only [←integral_mul_const];congr 1;ext y
      --> y : Space  ⊢ (K (update x j y i, update x j y j) * …) * pw (x j) = … * …
      rw [pe i,←mul_prod_erase _ _ m,prod_congr rfl fun k l=>by rw [Function.update_of_ne (ne_of_mem_erase l)]]
      --> ⊢ K (update x j y i, update x j y j) * (… * (o (σ j) (update x j y j) * o (τ j) (update x j y j) * …)) * pw (x j) = K (x i, y) * (o (σ i) (x i) * o (τ i) (x i) * (o (σ j) y * o (τ j) y)) * (pw (x j) * ∏ k ∈ (univ.erase i).erase j, o (σ k) (x k) * o (τ k) (x k))
      simp only [Function.update_of_ne n,Function.update_self];/-> ⊢ K (x i, y) * (o (σ i) (x i) * o (τ i) (x i) * (o (σ j) y * o (τ j) y * …)) * pw (x j) = … -/ ring
    refine (HI.sum PS fun σ _=>HI.sum PS fun τ _=>(B σ τ).mul (sg σ*sg τ)).c (fun x=>?_) ?_
    --> x : Cf
    --> ⊢ ∑ i_1 ∈ PS, ∑ i_2 ∈ PS, sg i_1 * sg i_2 * (K (x i, x j) * ∏ k, o (i_1 k) (x k) * o (i_2 k) (x k)) = K (x i, x j) * Sl o x ^ 2
    · rw [Sl,pow_two,sum_mul_sum];simp only [mul_sum,prod_mul_distrib];congr! 2;/-> x✝¹ : Pm;  a✝¹ : x✝¹ ∈ PS;  x✝ : Pm;  a✝ : x✝ ∈ PS  ⊢ sg x✝¹ * sg x✝ * (K (x i, x j) * ((∏ x_1, o (x✝¹ x_1) (x x_1)) * ∏ x_1, o (x✝ x_1) (x x_1))) = K (x i, x j) * ((sg x✝¹ * ∏ k, o (x✝¹ k) (x k)) * (sg x✝ * ∏ k, o (x✝ k) (x k))) -/ ring
    --> ⊢ ∑ i_1 ∈ PS, ∑ i_2 ∈ PS, sg i_1 * sg i_2 * (J (i_1 i) (i_2 i) (i_1 j) (i_2 j) * ∏ k ∈ (univ.erase i).erase j, dl0 (i_1 k) (i_2 k)) = ∑ σ ∈ PS, sg σ ^ 2 * W (σ i) (σ j)
    · simp [S2 _ n,W]
  refine (HI.sum univ fun i _=>HI.sum univ fun j _=>A i j).c (fun x=>by simp only [sum_mul]) ?_
  --> ⊢ ∑ i, ∑ i_1, ∑ σ ∈ PS, sg σ ^ 2 * W (σ i) (σ i_1) = ZN * …
  rw [←rs];refine sum_congr rfl fun i _=>?_
  --> i : Fin 20;  x✝ : i ∈ univ
  --> ⊢ … = ∑ σ ∈ PS, sg σ ^ 2 * ∑ j, (J (σ i) (σ i) j j - if ↑(σ i) < 10 ↔ ↑j < 10 then J (σ i) j j (σ i) else 0)
  rw [sum_comm];refine sum_congr rfl fun σ _=>?_
  --> σ : Pm;  x✝ : σ ∈ PS  ⊢ ∑ x, sg σ ^ 2 * W (σ i) (σ x) = …
  rw [←mul_sum,Equiv.sum_comp σ (W (σ i))]
end
lemma cut {W:Cf→ℝ} (b:BC W) (κ:ℝ) (H:∀ψ,Ni ψ→HasCompactSupport ψ→Pauli 10 ψ→0≤κ*(∑i,Ki ψ i)+∫x,W x*ψ x^2) {ψ} (h:Ni ψ) (P:Pauli 10 ψ):0≤κ*(∑i,Ki ψ i)+∫x,W x*ψ x^2:=by
  obtain ⟨χ,n,c,z,s⟩:∃χ:Cf→ℝ,Ni χ∧HasCompactSupport χ∧χ 0=1∧∀x (σ:Pm),χ (x∘σ)=χ x:=by
    let u:ContDiffBump (0:Space):=⟨1,2,by simp,by simp⟩
    have c:HasCompactSupport fun x:Cf=>∏k,u (x k):=.intro (isCompact_univ_pi fun _=>u.hasCompactSupport) fun x m=>by
      --> x : Cf;  m : x ∉ Set.univ.pi fun x => tsupport ↑u  ⊢ ∏ k, ↑u (x k) = 0
      by_contra e;/-> e : ¬∏ k, ↑u (x k) = 0  ⊢ False -/ exact m fun k _=>subset_tsupport _ (prod_ne_zero_iff.1 e k (mem_univ _))
    exact ⟨_,nic (contDiff_prod fun k _=>u.contDiff.comp (contDiff_apply _ _ k)) c,c,prod_eq_one fun _ _=>u.one_of_mem_closedBall (by simp [u]),fun x σ=>Equiv.prod_comp σ fun k=>u (x k)⟩
  let f (t:ℝ) (x:Cf):=χ (sin t•x)*ψ x
  have A {g:Cf→ℝ} (b:BC g):=b.comp fun p:ℝ×Cf=>sin p.1•p.2
  --> A : ∀ {g : Cf → ℝ}, BC g → BC fun x => g (sin x.1 • x.2)
  have S:BC fun p:ℝ×Cf=>sin p.1:=⟨by fun_prop,1,fun _=>abs_sin_le_one _⟩
  have C1:Continuous fun t=>∫x,W x*f t x^2:=(avg (b.i h.sq) (A n.b).sq).c.congr fun t=>by congr 1;ext x;simp only [f];/-> t : ℝ;  x : Cf  ⊢ χ (sin t • x) ^ 2 * (W x * ψ x ^ 2) = W x * (χ (sin t • x) * ψ x) ^ 2 -/ ring
  have C2 (i):Continuous fun t=>Ki (f t) i:=by
    have d (t x v):fderiv ℝ (f t) x v=χ (sin t•x)*fderiv ℝ ψ x v+ψ x*(sin t*fderiv ℝ χ (sin t•x) v):=by
      have:HasFDerivAt (f t) _ x:=((n.df _).hasFDerivAt.comp x ((hasFDerivAt_id (𝕜:=ℝ) x).const_smul (sin t))).mul (h.df x).hasFDerivAt
      --> this : HasFDerivAt (f t) ((χ ∘ (sin t • id)) x • fderiv ℝ ψ x + ψ x • fderiv ℝ χ ((sin t • id) x) ∘SL (sin t • ContinuousLinearMap.id ℝ Cf)) x
      rw [this.fderiv];/-> ⊢ ((χ ∘ (sin t • id)) x • fderiv ℝ ψ x + ψ x • fderiv ℝ χ ((sin t • id) x) ∘SL (sin t • ContinuousLinearMap.id ℝ Cf)) v = … -/ simp
    have E (v):∃e:ℝ→ℝ,Continuous e∧∀t,HI (fun x=>fderiv ℝ (f t) x v^2) (e t):=by
      have T {g:ℝ×Cf→ℝ} {w:Cf→ℝ} (b:BC g) (i:Integrable w):∃e:ℝ→ℝ,Continuous e∧∀t,HI (fun x=>g (t,x)*w x) (e t):=⟨_,(avg i b).c,fun t=>hi ((b.comp fun x=>(t,x)).i i)⟩
      have B:=S.mul (A (n.d v).b)
      --> B : BC fun x => sin x.1 * (fderiv ℝ χ (sin x.1 • x.2)) v
      obtain ⟨p,_,p1⟩:=T (A n.b).sq (h.d v).sq
      --> p : ℝ → ℝ;  left✝ : Continuous p
      --> p1 : ∀ (t : ℝ), HI (fun x => χ (sin (t, x).1 • (t, x).2) ^ 2 * (fderiv ℝ ψ x) v ^ 2) (p t)
      obtain ⟨q,_,q1⟩:=T B.sq h.sq
      --> q : ℝ → ℝ;  left✝ : Continuous q
      --> q1 : ∀ (t : ℝ), HI (fun x => (sin (t, x).1 * (fderiv ℝ χ (sin (t, x).1 • (t, x).2)) v) ^ 2 * ψ x ^ 2) (q t)
      obtain ⟨r,_,r1⟩:=T (B.mul (A n.b)) (h.b.i (h.d v).i)
      --> r : ℝ → ℝ;  left✝ : Continuous r
      --> r1 : ∀ (t : ℝ), HI (fun x => sin (t, x).1 * (fderiv ℝ χ (sin (t, x).1 • (t, x).2)) v * χ (sin (t, x).1 • (t, x).2) * (ψ x * (fderiv ℝ ψ x) v)) (r t)
      exact ⟨fun t=>p t+q t+2*r t,by fun_prop,fun t=>(((p1 t).add (q1 t)).add ((r1 t).mul 2)).fn fun x=>by simp only [d];/-> t : ℝ;  x : Cf  ⊢ χ (sin t • x) ^ 2 * (fderiv ℝ ψ x) v ^ 2 + (sin t * (fderiv ℝ χ (sin t • x)) v) ^ 2 * ψ x ^ 2 + 2 * (sin t * (fderiv ℝ χ (sin t • x)) v * χ (sin t • x) * (ψ x * (fderiv ℝ ψ x) v)) = (χ (sin t • x) * (fderiv ℝ ψ x) v + ψ x * (sin t * (fderiv ℝ χ (sin t • x)) v)) ^ 2 -/ ring⟩
    choose e u v using E
    --> e : Cf → ℝ → ℝ;  u : ∀ (v : Cf), Continuous (e v)
    --> v : ∀ (v : Cf) (t : ℝ), HI (fun x => (fderiv ℝ (f t) x) v ^ 2) (e v t)
    exact (continuous_finset_sum univ fun k _=>u (Pi.single i (ee k))).congr fun t=>(HI.sum univ fun k _=>v _ t).e.symm
  have K:closure (Set.Ioo 0 π)⊆{t|0≤κ*(∑i,Ki (f t) i)+∫x,W x*f t x^2}:=closure_minimal (fun t m=>by
    --> t : ℝ;  m : t ∈ Set.Ioo 0 π  ⊢ t ∈ {t | 0 ≤ κ * ∑ i, Ki (f t) i + ∫ (x : Cf), W x * f t x ^ 2}
    have k:HasCompactSupport (f t):=(c.comp_smul (sin_pos_of_mem_Ioo m).ne').mul_right
    refine H _ (nic ((n.s.comp (contDiff_const_smul _)).mul h.s) k) k fun i j a b x=>?_
    --> i j : Fin 20;  a : i ≠ j;  b : ↑i < 10 ↔ ↑j < 10;  x : Fin 20 → Space
    --> ⊢ f t (x ∘ ⇑(Equiv.swap i j)) = -f t x
    simp only [f,P i j a b,mul_neg];rw [←s (sin t•x) (Equiv.swap i j)];rfl) (isClosed_le continuous_const (by fun_prop))
  rw [closure_Ioo pi_pos.ne] at K
  --> K : Set.Icc 0 π ⊆ {t | 0 ≤ κ * ∑ i, Ki (f t) i + ∫ (x : Cf), W x * f t x ^ 2}
  simpa [f,z] using K ⟨le_rfl,pi_pos.le⟩
open Numerics
def ub (i):=(G 18 i).f
lemma ubb (i):BI (ub i):=(G 18 i).n.toBI
def raw (a):=lc (sz 18) (CC a) ub
lemma rwb (a):BI (raw a):=lcb ubb _ _
def og (a):=lc 10 (OO a) raw
lemma ogb (a):BI (og a):=lcb rwb _ _
lemma so (c d):ip (lc 10 c raw) (lc 10 d raw)=∑i∈range 10,∑j∈range 10,c i*d j*SO i j:=by
  rw [ipp rwb rwb];simp only [raw,ipp ubb ubb,show ∀i j,ip (ub i) (ub j)=_ from fun i j=>((G 18 i).hh (G 18 j)).e];/-> ⊢ ∑ x ∈ range 10, ∑ x_1 ∈ range 10, c x * d x_1 * ∑ x_2 ∈ range (sz 18), ∑ x_3 ∈ range (sz 18), CC x x_2 * CC x_1 x_3 * ((G 18 x_2).m (G 18 x_3)).I = … -/ rfl
lemma ogn (a):ip (og a) (og a)=NO a:=so _ _
lemma ogo (F:FF) (a):a<10→∀b< a,ip (og a) (og b)=0:=by
  induction a using Nat.strong_induction_on with | _ a I=>
  --> I : ∀ m < a, m < 10 → ∀ b < m, ip (og m) (og b) = 0
  intro l b m
  --> l : a < 10;  b : ℕ;  m : b < a
  let r:=lc 10 (fun i=>if i=a then 1 else 0) raw
  have e:og a=fun x=>r x-lc a (fun b=>ip r (og b)/NO b) og x:=by
    ext x;unfold og;simp only [r,lcc,←lcs,so];congr 1;ext p;rw [OO];/-> x : Space;  p : ℕ  ⊢ ↑(if p = a then 1 else 0) - ∑ b ∈ range a, ((∑ i ∈ range 10, ∑ j ∈ range 10, ↑(if i = a then 1 else 0) * OO b j * SO i j) / ∑ i ∈ range 10, ∑ j ∈ range 10, OO b i * OO b j * SO i j) * OO b p = (if p = a then 1 else 0) - ∑ j ∈ range a, (∑ i ∈ range 10, ∑ j_1 ∈ range 10, (if i = a then 1 else 0) * OO j j_1 * SO i j_1) / NO j * OO j p -/ simp only [NO,Nat.cast_ite,Nat.cast_one,Nat.cast_zero]
  rw [e,ipsub (lcb rwb _ _) (lcb ogb _ _) (ogb _),ipl ogb (ogb _),sum_eq_single_of_mem b (mem_range.2 m),ogn,div_mul_cancel₀ _ (F.no b (by omega)).ne',sub_self]
  --> ⊢ ∀ b_1 ∈ range a, b_1 ≠ b → ip r (og b_1) / NO b_1 * ip (og b_1) (og b) = 0
  intro c k n;have k:=mem_range.1 k
  --> c : ℕ;  k✝ : c ∈ range a;  n : c ≠ b;  k : c < a  ⊢ ip r (og c) / NO c * ip (og c) (og b) = 0
  rcases n.lt_or_gt with n|n
  --> n : c < b
  · rw [ips (og c),I b m (by omega) c n,mul_zero]
  --> n : b < c
  · rw [I c k (by omega) b n,mul_zero]
def orb (a):=lc (sz 18) (CO a) ub
lemma orn (a):Ni (orb a):=Ni.lin (range (sz 18)) (CO a) fun i=>(G 18 i).n
lemma oro (F:FF) {a b} (l:a<10) (m:b<10):HI (fun x=>orb a x*orb b x) (if a=b then 1 else 0):=by
  have e (a x):orb a x=og a x/√(NO a):=by unfold og raw;rw [lcc];/-> ⊢ orb a x = lc (sz 18) (fun i => ∑ j ∈ range 10, OO a j * CC j i) ub x / √(NO a) -/ simp only [orb,lc,CO,div_mul_eq_mul_div,←sum_div]
  refine (((ogb a).b.h (ogb b).i).mul (√(NO a)*√(NO b))⁻¹).c (fun x=>by rw [e,e];ring) ?_
  --> ⊢ (√(NO a) * √(NO b))⁻¹ * ip (og a) (og b) = if a = b then 1 else 0
  rcases lt_trichotomy a b with n|rfl|n
  --> n : a < b
  · rw [ips,ogo F b m a n];/-> ⊢ (√(NO a) * √(NO b))⁻¹ * 0 = if a = b then 1 else 0 -/ simp [n.ne]
  --> m : a < 10  ⊢ (√(NO a) * √(NO a))⁻¹ * ip (og a) (og a) = if a = a then 1 else 0
  · simp [ogn,mul_self_sqrt (F.no a l).le,(F.no a l).ne']
  --> n : b < a
  · simp [ogo F a l b n,n.ne']
lemma m10 (f:ℕ→ℝ):∑i:Fin 20,f (i.val%10)=2*∑a∈range 10,f a:=by
  rw [←sum_range fun i=>f (i%10)];simp [sum_range_succ];/-> ⊢ f 0 + f 1 + f 2 + f 3 + f 4 + f 5 + f 6 + f 7 + f 8 + f 9 + f 0 + f 1 + f 2 + f 3 + f 4 + f 5 + f 6 + f 7 + f 8 + f 9 = 2 * (f 0 + f 1 + f 2 + f 3 + f 4 + f 5 + f 6 + f 7 + f 8 + f 9) -/ ring
abbrev RB:=range (sz 18)
lemma den (f:ℕ→ℕ→ℝ):∑a∈range 10,∑i∈RB,∑j∈RB,CO a i*CO a j*f i j=∑i∈RB,∑j∈RB,DD i j*f i j:=by
  simp only [DD,sum_mul];rw [sum_comm];/-> ⊢ ∑ y ∈ RB, ∑ x ∈ range 10, ∑ j ∈ RB, CO x y * CO x j * f y j = ∑ x ∈ RB, ∑ j ∈ RB, ∑ i ∈ range 10, CO i x * CO i j * f x j -/ exact sum_congr rfl fun _ _=>sum_comm
lemma oo (a b x):orb a x*orb b x=∑i∈RB,∑j∈RB,CO a i*CO b j*((G 18 i).m (G 18 j)).f x:=by
  simp only [orb,lc,sum_mul_sum,mf,ub];congr! 2;/-> a✝¹ : x✝¹ ∈ RB;  a✝ : x✝ ∈ RB  ⊢ CO a x✝¹ * (G 18 x✝¹).f x * (CO b x✝ * (G 18 x✝).f x) = CO a x✝¹ * CO b x✝ * ((G 18 x✝¹).f x * (G 18 x✝).f x) -/ ring
lemma tk:∑a∈range 10,KE (orb a)=TK:=by
  rw [TK,←den];refine sum_congr rfl fun a _=>?_
  --> a : ℕ;  x✝ : a ∈ range 10
  --> ⊢ KE (orb a) = ∑ i ∈ RB, ∑ j ∈ RB, CO a i * CO a j * ((6 * ga 18 j - 4 * ga 18 j ^ 2 * (3 / (2 * pa18 i j) + ∑ z ∈ range 3, (px18 i j z - gx 18 j z) ^ 2)) * (pc18 i j * vo (pa18 i j)))
  have A (g h:Ga):HI (gr g.f h.f) ((6*h.a-4*h.a^2*(g.m h).r h.X)*(g.m h).I):=(h.ibp g.n).c (fun _=>rfl)
    ((((g.m h).h.mul (6*h.a)).sub (((g.m h).h2 h.X).mul (4*h.a^2))).c (fun x=>by rw [mf,Ga.L];ring) (by ring)).e
  refine ((HI.sum RB fun i _=>HI.sum RB fun j _=>(A (G 18 i) (G 18 j)).mul (CO a i*CO a j)).fn fun x=>?_).e
  --> x : Space
  --> ⊢ ∑ i ∈ RB, ∑ i_1 ∈ RB, CO a i * CO a i_1 * gr (G 18 i).f (G 18 i_1).f x = gr (orb a) (orb a) x
  have this (k):D k (orb a) x=∑i∈RB,CO a i*D k (G 18 i).f x:=dlin RB (CO a) (fun i=>(G 18 i).n) x (ee k)
  simp only [gr,this,Fin.sum_univ_three,sum_mul_sum,←sum_add_distrib];congr! 2;/-> a✝¹ : x✝¹ ∈ RB;  a✝ : x✝ ∈ RB  ⊢ CO a x✝¹ * CO a x✝ * (D 0 (G 18 x✝¹).f x * D 0 (G 18 x✝).f x + D 1 (G 18 x✝¹).f x * D 1 (G 18 x✝).f x + D 2 (G 18 x✝¹).f x * D 2 (G 18 x✝).f x) = CO a x✝¹ * D 0 (G 18 x✝¹).f x * (CO a x✝ * D 0 (G 18 x✝).f x) + CO a x✝¹ * D 1 (G 18 x✝¹).f x * (CO a x✝ * D 1 (G 18 x✝).f x) + CO a x✝¹ * D 2 (G 18 x✝¹).f x * (CO a x✝ * D 2 (G 18 x✝).f x) -/ ring
def vn (x:Space):=∑a∈range 6,ZZ a*Rd 44 ‖x-NR a‖
lemma rdb (s):BC (Rd s):=.sum _ fun i=>(BC.k _).mul ⟨by fun_prop,1,fun x=>by rw [norm_eq_abs,abs_exp,exp_le_one_iff];/-> ⊢ -ga s i * x ^ 2 ≤ 0 -/ nlinarith [gap s i,sq_nonneg x]⟩
lemma vnb:BC vn:=.sum _ fun a=>(BC.k _).mul ((rdb 44).comp fun x=>‖x-NR a‖)
lemma tv:∑a∈range 10,(∫y,vn y*(orb a y*orb a y))=TV:=by
  rw [TV,←den];refine sum_congr rfl fun a _=>?_
  --> a : ℕ;  x✝ : a ∈ range 10
  --> ⊢ … = ∑ i ∈ RB, ∑ j ∈ RB, CO a i * CO a j * ∑ a ∈ range 6, ZZ a * ∑ k ∈ range (sz 44), mc (pc18 i j) (pa18 i j) (gc 44 k) (ga 44 k) (∑ z ∈ range 3, (px18 i j z - nu a z / 1000) ^ 2) * vo (pa18 i j + ga 44 k)
  let g (a k):Ga:=⟨gc 44 k,ga 44 k,fun z=>nu a z/1000,gap _ _⟩
  have A (p:Ga):HI (fun x=>vn x*p.f x) _:=(HI.sum (range 6) fun a _=>(HI.sum (range (sz 44)) fun k _=>p.hh (g a k)).mul (ZZ a)).fn fun x=>by
    --> p : Ga;  x : Space
    --> ⊢ ∑ i ∈ range 6, ZZ i * ∑ i_1 ∈ range (sz 44), p.f x * (g i i_1).f x = vn x * p.f x
    rw [vn,sum_mul];refine sum_congr rfl fun a _=>?_
    --> x✝¹ : a✝ ∈ range 10;  x✝ : a ∈ range 6
    --> ⊢ ZZ a * ∑ i ∈ range (sz 44), p.f x * (g a i).f x = ZZ a * Rd 44 ‖x - NR a‖ * p.f x
    rw [←mul_sum];simp only [Ga.f,g,nrd,Rd];/-> ⊢ ZZ a * (p.c * rexp (-p.a * dd (co x) p.X) * ∑ i ∈ range (sz 44), gc 44 i * rexp (-ga 44 i * ‖x - NR a‖ ^ 2)) = (ZZ a * ∑ i ∈ range (sz 44), gc 44 i * rexp (-ga 44 i * ‖x - NR a‖ ^ 2)) * (p.c * rexp (-p.a * dd (co x) p.X)) -/ ring
  --> A : ∀ (p : Ga), HI (fun x => vn x * p.f x) (∑ i ∈ range 6, ZZ i * ∑ i_1 ∈ range (sz 44), (p.m (g i i_1)).I)
  refine ((HI.sum RB fun i _=>HI.sum RB fun j _=>(A ((G 18 i).m (G 18 j))).mul (CO a i*CO a j)).fn fun x=>?_).e
  --> x : Space
  --> ⊢ ∑ i ∈ RB, ∑ i_1 ∈ RB, CO a i * CO a i_1 * (vn x * ((G 18 i).m (G 18 i_1)).f x) = vn x * (orb a x * orb a x)
  simp only [oo,mul_sum];congr! 2;/-> a✝¹ : x✝¹ ∈ RB;  a✝ : x✝ ∈ RB  ⊢ CO a x✝¹ * CO a x✝ * (vn x * ((G 18 x✝¹).m (G 18 x✝)).f x) = vn x * (CO a x✝¹ * CO a x✝ * ((G 18 x✝¹).m (G 18 x✝)).f x) -/ ring
def KK (p:Space×Space):=Rd 45 ‖p.1-p.2‖
lemma kkb:BC KK:=(rdb 45).comp fun p:Space×Space=>‖p.1-p.2‖
lemma eri (g h:Ga):HI (fun p=>KK p*(g.f p.1*h.f p.2)) (π^3*g.c*h.c*e2 (g.a*h.a) (g.a+h.a) (-(g.a*h.a)*dd g.X h.X)):=by
  simp only [KK,Rd,sum_mul,e2,mul_sum];refine HI.sum _ fun k _=>?_
  --> k : ℕ;  x✝ : k ∈ range (sz 45)
  --> ⊢ HI (fun p => gc 45 k * rexp (-ga 45 k * ‖p.1 - p.2‖ ^ 2) * (g.f p.1 * h.f p.2)) (π ^ 3 * g.c * h.c * e1 (gc 45 k) (ga 45 k) (g.a * h.a) (g.a + h.a) (-(g.a * h.a) * dd g.X h.X))
  have p:=gap 45 k;generalize ga 45 k=a at *;generalize gc 45 k=c
  --> a : ℝ;  p : 0 < a;  c : ℝ
  --> ⊢ HI (fun p => c * rexp (-a * ‖p.1 - p.2‖ ^ 2) * (g.f p.1 * h.f p.2)) (π ^ 3 * g.c * h.c * e1 c a (g.a * h.a) (g.a + h.a) (-(g.a * h.a) * dd g.X h.X))
  have:=g.p;have:=h.p
  --> this✝ : 0 < g.a;  this : 0 < h.a
  have b:BC fun p:Space×Space=>c*exp (-a*‖p.1-p.2‖^2):=(BC.k _).mul ⟨by fun_prop,1,fun x=>by rw [norm_eq_abs,abs_exp,exp_le_one_iff];/-> x : Space × Space  ⊢ -a * ‖x.1 - x.2‖ ^ 2 ≤ 0 -/ nlinarith [sq_nonneg ‖x.1-x.2‖]⟩
  have I:=b.i (g.h.pr h.h).i
  --> I : Integrable (fun x => c * rexp (-a * ‖x.1 - x.2‖ ^ 2) * (g.f x.1 * h.f x.2)) volume
  let q:Ga:=⟨c*h.c*vol (a+h.a),a*h.a/(a+h.a),h.X,by positivity⟩
  refine ⟨I,((hi I).fub.eq (g.hh q) fun x=>?_).trans ?_⟩
  --> x : Space
  --> ⊢ ∫ (y : Space), c * rexp (-a * ‖(x, y).1 - (x, y).2‖ ^ 2) * (g.f (x, y).1 * h.f (x, y).2) = g.f x * q.f x
  · refine (((Ga.hh ⟨c,a,co x,p⟩ h).mul (g.f x)).c (fun y=>?_) ?_).e
    --> y : Space  ⊢ g.f x * ({ c := c, a := a, X := co x, p := p }.f y * h.f y) = …
    · simp only [Ga.f,ddn,norm_sub_rev y];/-> ⊢ g.c * rexp (-g.a * dd (co x) g.X) * (c * rexp (-a * ‖x - y‖ ^ 2) * (h.c * rexp (-h.a * dd (co y) h.X))) = c * rexp (-a * ‖x - y‖ ^ 2) * (g.c * rexp (-g.a * dd (co x) g.X) * (h.c * rexp (-h.a * dd (co y) h.X))) -/ ring
    --> ⊢ g.f x * ({ c := c, a := a, X := co x, p := p }.m h).I = g.f x * q.f x
    · simp only [Ga.f,Ga.I,Ga.m,q];/-> ⊢ g.c * rexp (-g.a * dd (co x) g.X) * (c * h.c * rexp (-(a * h.a / (a + h.a)) * dd (co x) h.X) * vol (a + h.a)) = g.c * rexp (-g.a * dd (co x) g.X) * (c * h.c * vol (a + h.a) * rexp (-(a * h.a / (a + h.a)) * dd (co x) h.X)) -/ ring
  --> ⊢ (g.m q).I = π ^ 3 * g.c * h.c * e1 c a (g.a * h.a) (g.a + h.a) (-(g.a * h.a) * dd g.X h.X)
  · simp only [Ga.I,Ga.m,q,e1]
    --> ⊢ g.c * (c * h.c * vol (a + h.a)) * rexp (-(g.a * (a * h.a / (a + h.a)) / (g.a + a * h.a / (a + h.a))) * dd g.X h.X) * vol (g.a + a * h.a / (a + h.a)) = π ^ 3 * g.c * h.c * (c * rexp (a * (-(g.a * h.a) * dd g.X h.X) / (g.a * h.a + a * (g.a + h.a))) / ((g.a * h.a + a * (g.a + h.a)) * √(g.a * h.a + a * (g.a + h.a))))
    have e:g.a+a*h.a/(a+h.a)=(g.a*h.a+a*(g.a+h.a))/(a+h.a):=by field_simp;/-> ⊢ g.a * (a + h.a) + a * h.a = g.a * h.a + a * (g.a + h.a) -/ ring
    rw [e];clear e
    --> ⊢ g.c * (c * h.c * vol (a + h.a)) * rexp (-(g.a * (a * h.a / (a + h.a)) / ((g.a * h.a + a * (g.a + h.a)) / (a + h.a))) * dd g.X h.X) * vol ((g.a * h.a + a * (g.a + h.a)) / (a + h.a)) = …
    have t0:0< g.a*h.a+a*(g.a+h.a):=by positivity
    have s0:0< a+h.a:=by positivity
    clear q
    generalize g.a*h.a+a*(g.a+h.a)=t at *;generalize a+h.a=s at *
    --> t : ℝ;  t0 : 0 < t;  s : ℝ;  s0 : 0 < s
    --> ⊢ g.c * (c * h.c * vol s) * rexp (-(g.a * (a * h.a / s) / (t / s)) * dd g.X h.X) * vol (t / s) = π ^ 3 * g.c * h.c * (c * rexp (a * (-(g.a * h.a) * dd g.X h.X) / t) / (t * √t))
    rw [show -(g.a*(a*h.a/s)/(t/s))*dd g.X h.X=a*(-(g.a*h.a)*dd g.X h.X)/t by field_simp]
    --> ⊢ g.c * (c * h.c * vol s) * … * vol (t / s) = π ^ 3 * g.c * h.c * (c * rexp (a * (-(g.a * h.a) * dd g.X h.X) / t) / (t * √t))
    simp only [vol,sqrt_div pi_pos.le,sqrt_div t0.le];field_simp;/-> ⊢ g.c * c * h.c * √π ^ 2 = g.c * c * h.c * π -/ rw [sq_sqrt pi_pos.le]
lemma erh (i j k l):HI (fun p=>KK p*(((G 18 i).m (G 18 j)).f p.1*((G 18 k).m (G 18 l)).f p.2)) (er i j k l):=eri _ _
def JJ (a b c d):=∫p,KK p*((orb a p.1*orb b p.1)*(orb c p.2*orb d p.2))
lemma jjh (a b c d):HI (fun p=>KK p*((orb a p.1*orb b p.1)*(orb c p.2*orb d p.2))) (JJ a b c d):=hi (kkb.i (((orn a).b.h (orn b).i).pr ((orn c).b.h (orn d).i)).i)
lemma te:∑a∈range 10,∑b∈range 10,(4*JJ a a b b-2*JJ a b b a)=TE:=by
  have e (a b c d):JJ a b c d=∑i∈RB,∑j∈RB,∑k∈RB,∑l∈RB,CO a i*CO b j*CO c k*CO d l*er i j k l:=
    ((HI.sum _ fun i _=>HI.sum _ fun j _=>HI.sum _ fun k _=>HI.sum _ fun l _=>(erh i j k l).mul _).fn fun x=>by rw [oo a b];simp only [sum_mul];simp only [oo,mul_sum];congr! 4;ring).e
  have d (i j):DD i j=DD j i:=by simp only [DD,mul_comm]
  have s1 (i j k l):ef i j k l=ef j i k l:=by
    rw [ef,ef,(erh i j k l).eq (erh j i k l) fun x=>by simp only [mf];ring,d i j];/-> ⊢ (4 * DD j i * DD k l - DD i l * DD j k - DD i k * DD j l) * er j i k l = (4 * DD j i * DD k l - DD j l * DD i k - DD j k * DD i l) * er j i k l -/ ring
  have s2 (i j k l):ef i j k l=ef k l i j:=by
    rw [ef,ef,((erh i j k l).mp (Measure.measurePreserving_swap (μ:=volume) (ν:=volume))).eq (erh k l i j) fun x=>by simp only [KK,Prod.swap,norm_sub_rev x.2];ring,d i l,d j k,d i k,d j l];/-> ⊢ (4 * DD i j * DD k l - DD l i * DD k j - DD k i * DD l j) * er k l i j = (4 * DD k l * DD i j - DD k j * DD l i - DD k i * DD l j) * er k l i j -/ ring
  have T:TE=∑i∈RB,∑j∈RB,∑k∈RB,∑l∈RB,ef i j k l:=by
    rw [TE,tri _ _ fun i k=>by rw [sum_comm];congr! 2;rw [s2];ring,←tri _ (fun i j=>∑k∈RB,∑l∈RB,ef i j k l) fun i j=>by simp only [s1 i j]]
    --> ⊢ ∑ i ∈ range (sz 18), ∑ j ∈ range (sz 18), ∑ j_1 ∈ range (i + 1), ∑ l ∈ range (j + 1), wt i j_1 * (wt j l * ef i j_1 j l) = ∑ i ∈ range (sz 18), ∑ j ∈ range (i + 1), wt i j * ∑ k ∈ RB, ∑ l ∈ RB, ef i j k l
    refine sum_congr rfl fun i _=>?_
    --> i : ℕ;  x✝ : i ∈ range (sz 18)
    --> ⊢ ∑ j ∈ range (sz 18), ∑ j_1 ∈ range (i + 1), ∑ l ∈ range (j + 1), wt i j_1 * (wt j l * ef i j_1 j l) = ∑ j ∈ range (i + 1), wt i j * ∑ k ∈ RB, ∑ l ∈ RB, ef i j k l
    rw [sum_comm];refine sum_congr rfl fun j _=>?_
    --> j : ℕ;  x✝ : j ∈ range (i + 1)
    --> ⊢ ∑ x ∈ range (sz 18), ∑ l ∈ range (x + 1), wt i j * (wt x l * ef i j x l) = …
    simp only [←mul_sum];/-> ⊢ wt i j * ∑ i_1 ∈ range (sz 18), ∑ i_2 ∈ range (i_1 + 1), wt i_1 i_2 * ef i j i_1 i_2 = … -/ rw [tri _ _ fun k l=>by rw [s2,s1,s2]]
  have x (a b):2*JJ a b b a=JJ a b b a+JJ a b a b:=by rw [two_mul];congr 1;unfold JJ;congr 1;ext;/-> x✝ : Space × Space  ⊢ KK x✝ * (orb a x✝.1 * orb b x✝.1 * (orb b x✝.2 * orb a x✝.2)) = KK x✝ * (orb a x✝.1 * orb b x✝.1 * (orb a x✝.2 * orb b x✝.2)) -/ ring
  simp only [x];simp only [T,e,mul_sum,←sum_add_distrib,←sum_sub_distrib]
  --> ⊢ ∑ x ∈ range 10, ∑ x_1 ∈ range 10, ∑ x_2 ∈ RB, ∑ x_3 ∈ RB, ∑ x_4 ∈ RB, ∑ x_5 ∈ RB, (4 * (CO x x_2 * CO x x_3 * CO x_1 x_4 * CO x_1 x_5 * er x_2 x_3 x_4 x_5) - (CO x x_2 * CO x_1 x_3 * CO x_1 x_4 * CO x x_5 * er x_2 x_3 x_4 x_5 + CO x x_2 * CO x_1 x_3 * CO x x_4 * CO x_1 x_5 * er x_2 x_3 x_4 x_5)) = ∑ i ∈ RB, ∑ j ∈ RB, ∑ k ∈ RB, ∑ l ∈ RB, ef i j k l
  simp only [sum_comm (s:=range 10) (t:=RB)];congr! 4
  --> x✝³ : ℕ;  a✝³ : x✝³ ∈ RB;  x✝² : ℕ;  a✝² : x✝² ∈ RB;  x✝¹ : ℕ;  a✝¹ : x✝¹ ∈ RB;  x✝ : ℕ;  a✝ : x✝ ∈ RB
  --> ⊢ ∑ x ∈ range 10, ∑ x_1 ∈ range 10, (4 * (CO x x✝³ * CO x x✝² * CO x_1 x✝¹ * CO x_1 x✝ * er x✝³ x✝² x✝¹ x✝) - (CO x x✝³ * CO x_1 x✝² * CO x_1 x✝¹ * CO x x✝ * er x✝³ x✝² x✝¹ x✝ + CO x x✝³ * CO x_1 x✝² * CO x x✝¹ * CO x_1 x✝ * er x✝³ x✝² x✝¹ x✝)) = ef x✝³ x✝² x✝¹ x✝
  simp only [ef,DD,sum_range_succ,sum_range_zero];ring
def WU (x:Cf):=EN-400*cs 6-190*cs 7-(∑i,vn (x i))-∑i,∑j∈Iio i,KK (x i,x j)
lemma wub:BC WU:=((BC.k _).sub (.sum _ fun i=>vnb.comp fun x:Cf=>x i)).sub (.sum _ fun i=>.sum _ fun j=>kkb.comp fun x:Cf=>(x i,x j))
lemma enup (F:FF) {ψ} (h:Ni ψ) (c:HasCompactSupport ψ):Mo.energy ψ≤0.50008*(∑i,Ki ψ i)+∫x,WU x*ψ x^2:=by
  choose! H a b using fun i j (m:j∈Iio i)=>hee h c m
  --> H : Fin 20 → Fin 20 → ℝ
  --> a : ∀ (i j : Fin 20), j ∈ Iio i → HI (fun x => (‖x i - x j‖ ^ 2)⁻¹ * ψ x ^ 2) (H i j)
  --> b : ∀ (i j : Fin 20), j ∈ Iio i → H i j ≤ 4 * Ki ψ i
  have A:=(ener h c).ae ((hi (wub.i h.sq)).add ((HI.sum univ fun i _=>HI.sum _ (a i)).mul 0.000001)) (aeg.mono fun x u=>by
    --> x : Cf
    --> u : (∀ (i j : Fin 20), j ∈ Iio i → 0 < ‖x i - x j‖) ∧ ∀ (i : Fin 20) (a : ℕ), 0 < ‖x i - NR a‖
    --> ⊢ Mo.potential x * ψ x ^ 2 ≤ WU x * ψ x ^ 2 + 1e-6 * ∑ i, ∑ i_1 < i, (‖x i - x i_1‖ ^ 2)⁻¹ * ψ x ^ 2
    simp only [←sum_mul,←mul_assoc,←add_mul];refine mul_le_mul_of_nonneg_right ?_ (sq_nonneg _)
    --> ⊢ Mo.potential x ≤ WU x + 1e-6 * ∑ i, ∑ i_1 < i, (‖x i - x i_1‖ ^ 2)⁻¹
    have A:=sum_le_sum (s:=univ) fun i _=>sum_le_sum (s:=Iio i) fun j m=>show cs 7+KK (x i,x j)+1/‖x i-x j‖≤0.000001*(‖x i-x j‖^2)⁻¹ by
      obtain ⟨n,l,c⟩:=cell (u.1 i j m)
      --> n : ℕ;  l : n < sz 74 + 1;  c : Cell n ‖x i - x j‖
      simp only [KK];/-> ⊢ cs 7 + Rd 45 ‖x i - x j‖ + 1 / ‖x i - x j‖ ≤ 1e-6 * (‖x i - x j‖ ^ 2)⁻¹ -/ linarith [F.r45 n l,cS c 45 (-1),ccl c (e:=0.000001) (z:=1) (by norm_num) (by simp) (by linarith [F.r0]) F.s74]
    --> A : ∑ i, ∑ i_1 < i, (cs 7 + KK (x i, x i_1) + 1 / ‖x i - x i_1‖) ≤ ∑ i, ∑ i_1 < i, 1e-6 * (‖x i - x i_1‖ ^ 2)⁻¹
    have B:=sum_le_sum (s:=univ) fun i _=>sum_le_sum (s:=range 6) fun a _=>show ZZ a*cs 6+ZZ a*Rd 44 ‖x i-NR a‖≤ ZZ a/‖x i-NR a‖ by
      obtain ⟨n,l,c⟩:=cell (u.2 i a)
      --> n : ℕ;  l : n < sz 74 + 1;  c : Cell n ‖x i - NR a‖
      rw [←mul_add,div_eq_mul_one_div];/-> ⊢ ZZ a * (cs 6 + Rd 44 ‖x i - NR a‖) ≤ ZZ a * (1 / ‖x i - NR a‖) -/ exact mul_le_mul_of_nonneg_left (by linarith [F.r44 n l,cS c 44 (-1),(cih c).2]) (zz a).1
    --> B : ∑ i, ∑ i_1 ∈ range 6, (ZZ i_1 * cs 6 + ZZ i_1 * Rd 44 ‖x i - NR i_1‖) ≤ ∑ i, ∑ i_1 ∈ range 6, ZZ i_1 / ‖x i - NR i_1‖
    have C:∑_i:Fin 20,∑a∈range 6,ZZ a*cs 6=400*cs 6:=by simp [sum_range_succ,ZZ];/-> ⊢ 20 * (6 * cs 6) + 20 * (6 * cs 6) + 20 * (3 * cs 6) + 20 * (3 * cs 6) + 20 * cs 6 + 20 * cs 6 = 400 * cs 6 -/ ring
    simp only [sum_add_distrib,c190,←mul_sum] at A B
    --> A : 190 * cs 7 + ∑ x_1, ∑ x_2 < x_1, KK (x x_1, x x_2) + ∑ x_1, ∑ x_2 < x_1, 1 / ‖x x_1 - x x_2‖ ≤ 1e-6 * ∑ i, ∑ i_1 < i, (‖x i - x i_1‖ ^ 2)⁻¹
    --> B : ∑ x, ∑ x ∈ range 6, ZZ x * cs 6 + ∑ x_1, ∑ x_2 ∈ range 6, ZZ x_2 * Rd 44 ‖x x_1 - NR x_2‖ ≤ …
    simp only [pot,WU,vn];/-> ⊢ ∑ i, ∑ j < i, 1 / ‖x i - x j‖ - ∑ i, ∑ a ∈ range 6, ZZ a / ‖x i - NR a‖ + EN ≤ EN - 400 * cs 6 - 190 * cs 7 - ∑ i, ∑ a ∈ range 6, ZZ a * Rd 44 ‖x i - NR a‖ - ∑ i, ∑ j < i, KK (x i, x j) + … -/ linarith)
  --> A : Mo.energy ψ - 1 / 2 * ∑ i, Ki ψ i ≤ (∫ (x : Cf), WU x * ψ x ^ 2) + 1e-6 * ∑ i, ∑ i_1 < i, H i i_1
  have B:=sum_le_sum (s:=univ) fun i _=>(sum_le_sum (b i)).trans (sum_le_univ_sum_of_nonneg fun _=>by unfold Ki ki;/-> i : Fin 20;  x✝¹ : i ∈ univ;  x✝ : Fin 20  ⊢ 0 ≤ 4 * ∫ (x : Cf), ∑ k, (fderiv ℝ ψ x) (Pi.single i (ee k)) ^ 2 -/ positivity)
  --> B : ∑ i, ∑ i_1 < i, H i i_1 ≤ ∑ i, ∑ x, 4 * Ki ψ i
  simp only [sum_const,card_univ,Fintype.card_fin,nsmul_eq_mul,←mul_sum,Nat.cast_ofNat] at B;/-> B : ∑ i, ∑ i_1 < i, H i i_1 ≤ 20 * (4 * ∑ i, Ki ψ i) -/ linarith
lemma scal {ψ} (h:Ni ψ) (c:HasCompactSupport ψ) (P:Pauli 10 ψ) {q} (H:∀ψ,Mo.IsState ψ→q≤ Mo.energy ψ):q*(∫x,ψ x^2)≤ Mo.energy ψ:=by
  rcases (show 0≤∫x,ψ x^2 by positivity).eq_or_lt with z|p
  --> z : 0 = ∫ (x : Fin 20 → Space), ψ x ^ 2
  · rw [←z,mul_zero];refine integral_nonneg_of_ae (((integral_eq_zero_iff_of_nonneg (fun x=>sq_nonneg _) h.sq).1 z.symm).mono fun x e=>?_)
    --> x : Fin 20 → Space;  e : (fun x => ψ x ^ 2) x = 0 x
    --> ⊢ 0 x ≤ (fun x => kinetic Mo.mass ψ x + Mo.potential x * ψ x ^ 2) x
    simp only [Pi.zero_apply] at e ⊢;rw [e,mul_zero];simp only [kinetic,molecule];/-> e : ψ x ^ 2 = 0  ⊢ 0 ≤ ∑ x_1, ∑ x_2, (fderiv ℝ ψ x) (Pi.single x_1 (EuclideanSpace.single x_2 1)) ^ 2 / (2 * 1) + 0 -/ positivity
  --> p : 0 < ∫ (x : Fin 20 → Space), ψ x ^ 2
  obtain ⟨t,e⟩:∃t:ℝ,t^2=(∫x,ψ x^2)⁻¹:=⟨_,sq_sqrt (by positivity)⟩
  have A:=H (fun x=>t*ψ x) ⟨contDiff_const.mul h.s,c.mul_left,fun i j a b x=>by simp [P i j a b],by simp only [mul_pow,integral_const_mul,e,inv_mul_cancel₀ p.ne']⟩
  --> A : q ≤ Mo.energy fun x => t * ψ x
  rw [←le_div_iff₀ p,div_eq_inv_mul,←e];refine A.trans_eq ?_
  --> ⊢ (Mo.energy fun x => t * ψ x) = t ^ 2 * Mo.energy ψ
  unfold Particles.energy;rw [←integral_const_mul];congr 1;ext x
  --> x : Fin 20 → Space
  --> ⊢ kinetic Mo.mass (fun x => t * ψ x) x + Mo.potential x * (fun x => t * ψ x) x ^ 2 = t ^ 2 * (kinetic Mo.mass ψ x + Mo.potential x * ψ x ^ 2)
  simp only [kinetic,fderiv_const_mul (h.df x),ContinuousLinearMap.smul_apply,smul_eq_mul,mul_pow,mul_div_assoc,←mul_sum];/-> ⊢ t ^ 2 * ∑ i, ∑ i_1, (fderiv ℝ ψ x) (Pi.single i (EuclideanSpace.single i_1 1)) ^ 2 / (2 * Mo.mass i) + Mo.potential x * (t ^ 2 * ψ x ^ 2) = t ^ 2 * (∑ i, ∑ k, (fderiv ℝ ψ x) (Pi.single i (EuclideanSpace.single k 1)) ^ 2 / (2 * Mo.mass i) + Mo.potential x * ψ x ^ 2) -/ ring
lemma upper (F:FF) {q} (H:∀ψ,Mo.IsState ψ→q≤ Mo.energy ψ):q≤ UB:=by
  let o (i:Fin 20):=orb (i.val%10)
  have h (i):Ni (o i):=orn _
  have O (a b):HI (fun x=>o a x*o b x) (dl0 a b):=oro F (by omega) (by omega)
  have A:=cut (wub.sub (BC.k q)) 0.50008 (fun ψ h c P=>by
    --> ψ : (Fin 20 → Space) → ℝ;  h : Ni ψ;  c : HasCompactSupport ψ;  P : Pauli 10 ψ
    --> ⊢ 0 ≤ 0.50008 * ∑ i, Ki ψ i + ∫ (x : Cf), (WU x - q) * ψ x ^ 2
    simp only [sub_mul];rw [((hi (wub.i h.sq)).sub ((hi h.sq).mul q)).e];linarith [scal h c P H,enup F h c]) (nsl h) slp
  --> A : 0 ≤ 0.50008 * ∑ i, Ki (Sl o) i + ∫ (x : Cf), (WU x - q) * Sl o x ^ 2
  have B:HI (fun x=>(WU x-q)*Sl o x^2) _:=((((sn h O).mul (EN-400*cs 6-190*cs 7-q)).sub (sv h O vnb)).sub ((s2 h O kkb fun a b c d=>jjh _ _ _ _).mul (1/2))).fn fun x=>by
    --> x : Cf
    --> ⊢ (EN - 400 * cs 6 - 190 * cs 7 - q) * Sl o x ^ 2 - (∑ i, vn (x i)) * Sl o x ^ 2 - 1 / 2 * ((∑ i, ∑ j, if i = j then 0 else KK (x i, x j)) * Sl o x ^ 2) = (WU x - q) * Sl o x ^ 2
    rw [half _ fun i j=>by simp only [KK,norm_sub_rev (x i),eq_comm],sum_congr rfl fun i _=>sum_congr rfl fun j (m:j∈Iio i)=>if_neg (mem_Iio.1 m).ne']
    --> ⊢ … - 1 / 2 * ((2 * ∑ i, ∑ j < i, KK (x i, x j) + ∑ i, if i = i then 0 else KK (x i, x i)) * Sl o x ^ 2) = (WU x - q) * Sl o x ^ 2
    simp only [WU,if_true,sum_const_zero];/-> ⊢ … - 1 / 2 * ((2 * ∑ i, ∑ j < i, KK (x i, x j) + 0) * Sl o x ^ 2) = (EN - 400 * cs 6 - 190 * cs 7 - ∑ i, vn (x i) - ∑ i, ∑ j < i, KK (x i, x j) - q) * Sl o x ^ 2 -/ ring
  --> B : HI (fun x => (WU x - q) * Sl o x ^ 2) (((EN - 400 * cs 6 - 190 * cs 7 - q) * ZN - ZN * ∑ i, ∫ (y : Space), vn y * (o i y * o i y)) - 1 / 2 * (ZN * ∑ i, ∑ j, (JJ (↑i % 10) (↑i % 10) (↑j % 10) (↑j % 10) - if ↑i < 10 ↔ ↑j < 10 then JJ (↑i % 10) (↑j % 10) (↑j % 10) (↑i % 10) else 0)))
  have C:∑i:Fin 20,∑j:Fin 20,(JJ (i.val%10) (i.val%10) (j.val%10) (j.val%10)-if (i.val<10↔j.val<10) then JJ (i.val%10) (j.val%10) (j.val%10) (i.val%10) else 0)=TE:=by
    trans ∑i∈range 20,∑j∈range 20,(JJ (i%10) (i%10) (j%10) (j%10)-if (i<10↔j<10) then JJ (i%10) (j%10) (j%10) (i%10) else 0)
    --> ⊢ … = ∑ i ∈ range 20, ∑ j ∈ range 20, (JJ (i % 10) (i % 10) (j % 10) (j % 10) - if i < 10 ↔ j < 10 then JJ (i % 10) (j % 10) (j % 10) (i % 10) else 0)
    · simp only [sum_range]
    --> ⊢ ∑ i ∈ range 20, ∑ j ∈ range 20, (JJ (i % 10) (i % 10) (j % 10) (j % 10) - if i < 10 ↔ j < 10 then JJ (i % 10) (j % 10) (j % 10) (i % 10) else 0) = TE
    rw [←te];simp only [sum_range_succ,sum_range_zero,Nat.reduceMod,Nat.reduceLT,iff_self,iff_false,iff_true,not_true,not_false_eq_true,if_true,if_false];ring
  rw [B.e,sk h O,C] at A
  --> A : 0 ≤ 0.50008 * (ZN * ∑ i, KE (o i)) + (((EN - 400 * cs 6 - 190 * cs 7 - q) * ZN - ZN * ∑ i, ∫ (y : Space), vn y * (o i y * o i y)) - 1 / 2 * (ZN * TE))
  simp only [o] at A
  --> A : 0 ≤ 0.50008 * (ZN * ∑ x, KE (orb (↑x % 10))) + ((… - ZN * ∑ x, ∫ (y : Space), vn y * (orb (↑x % 10) y * orb (↑x % 10) y)) - 1 / 2 * (ZN * TE))
  rw [m10 fun a=>KE (orb a),m10 fun a=>∫y,vn y*(orb a y*orb a y),tk,tv] at A
  --> A : 0 ≤ 0.50008 * (ZN * (2 * TK)) + ((EN - 400 * cs 6 - 190 * cs 7 - q) * ZN - ZN * (2 * TV) - 1 / 2 * (ZN * TE))
  apply le_of_mul_le_mul_left _ znp;unfold UB;/-> ⊢ ZN * q ≤ ZN * (EN - 400 * cs 6 - 190 * cs 7 + 0.50008 * (2 * TK) - 2 * TV - TE / 2) -/ linarith
lemma fin (F:FF) {l u} (a:l≤ LB) (b:UB< u):Claim l∧¬Claim u:=by
  have L:∀e∈Mo.energy '' {ψ|Mo.IsState ψ},l≤ e:=by rintro _ ⟨ψ,s,rfl⟩;/-> ψ : (Fin 20 → Space) → ℝ;  s : ψ ∈ {ψ | Mo.IsState ψ}  ⊢ l ≤ Mo.energy ψ -/ exact a.trans (lower F s)
  refine ⟨le_csInf ?_ L,fun h=>b.not_ge (upper F fun ψ s=>le_trans h (csInf_le ⟨l,L⟩ ⟨ψ,s,rfl⟩))⟩
  --> ⊢ ((molecule 20 10 nuclei).energy '' {ψ | (molecule 20 10 nuclei).IsState ψ}).Nonempty
  by_contra n;/-> n : ¬((molecule 20 10 nuclei).energy '' {ψ | (molecule 20 10 nuclei).IsState ψ}).Nonempty  ⊢ False -/ exact b.not_ge (upper F fun ψ s=>(n ⟨_,ψ,s,rfl⟩).elim)
theorem main : Facts → Claim (-107.986) ∧ ¬Claim (-91.4127) :=
  fun h=>fin (ff h) (ff h).lb (ff h).ub
```
